# Energy of the cluster LiSiNH₃⁻: bounds proved in Lean

## Problem

I want rigorous lower and upper bounds on the ground-state energy of the cluster LiSiNH₃⁻, in hartree. It has 28 electrons, whose total spin is free. The Hamiltonian is the nonrelativistic Coulomb one, with fixed point nuclei, and the energy includes their repulsion. The Lean file below gives their positions in bohr.

## Result

The exact value is between -362.6822 and -352.492. The bounds differ by 2.8% of the size of the lower one.

## The claim in Lean 4

```lean
import Mathlib

open MeasureTheory

abbrev Space := EuclideanSpace ℝ (Fin 3)

/-- `N` quantum particles: their masses, their potential energy, and a condition on their wave function. -/
structure Particles (N : ℕ) where
  mass : Fin N → ℝ
  potential : (Fin N → Space) → ℝ
  Allowed : ((Fin N → Space) → ℝ) → Prop

def Particles.IsState {N : ℕ} (S : Particles N) (ψ : (Fin N → Space) → ℝ) : Prop :=
  ContDiff ℝ (⊤ : ℕ∞) ψ ∧ HasCompactSupport ψ ∧ S.Allowed ψ ∧ ∫ x, ψ x ^ 2 = 1

noncomputable def kinetic {N : ℕ} (mass : Fin N → ℝ) (ψ : (Fin N → Space) → ℝ)
    (x : Fin N → Space) : ℝ :=
  ∑ i, ∑ k, fderiv ℝ ψ x (Pi.single i (EuclideanSpace.single k 1)) ^ 2 / (2 * mass i)

noncomputable def Particles.energy {N : ℕ} (S : Particles N) (ψ : (Fin N → Space) → ℝ) : ℝ :=
  ∫ x, (kinetic S.mass ψ x + S.potential x * ψ x ^ 2)

noncomputable def Particles.groundEnergy {N : ℕ} (S : Particles N) : ℝ :=
  sInf (S.energy '' {ψ | S.IsState ψ})

/-- The Pauli principle for electrons, of which the first `up` have spin up and the rest spin down. -/
def Pauli {N : ℕ} (up : ℕ) (ψ : (Fin N → Space) → ℝ) : Prop :=
  ∀ i j : Fin N, i ≠ j → (i.val < up ↔ j.val < up) → ∀ x, ψ (x ∘ Equiv.swap i j) = -ψ x

/-- The Coulomb energy of electrons at `x`, among nuclei given as (charge, position). -/
noncomputable def coulomb {N : ℕ} (nuclei : List (ℝ × Space)) (x : Fin N → Space) : ℝ :=
  ∑ i, ((∑ j ∈ Finset.Iio i, 1 / ‖x i - x j‖) - (nuclei.map fun n => n.1 / ‖x i - n.2‖).sum)

/-- The Coulomb repulsion of the nuclei, with each pair counted once. -/
noncomputable def nuclearRepulsion : List (ℝ × Space) → ℝ
  | [] => 0
  | n :: rest => (rest.map fun m => n.1 * m.1 / ‖n.2 - m.2‖).sum + nuclearRepulsion rest

/-- `N` electrons, `up` of them with spin up, among fixed nuclei. -/
noncomputable def molecule (N up : ℕ) (nuclei : List (ℝ × Space)) : Particles N where
  mass _ := 1
  potential x := coulomb nuclei x + nuclearRepulsion nuclei
  Allowed := Pauli up

/-- The same particles, with a further condition on their wave function. -/
def Particles.restrict {N : ℕ} (S : Particles N) (P : ((Fin N → Space) → ℝ) → Prop) : Particles N :=
  { S with Allowed := fun ψ => S.Allowed ψ ∧ P ψ }

/-- The same particles, with `V` added to their potential energy. -/
def Particles.perturb {N : ℕ} (S : Particles N) (V : (Fin N → Space) → ℝ) : Particles N :=
  { S with potential := fun x => S.potential x + V x }

/-- The energy levels, by the min-max principle. They are counted from 0, with multiplicity. -/
noncomputable def Particles.level {N : ℕ} (S : Particles N) (k : ℕ) : ℝ :=
  sInf {E | ∃ ψ : Fin (k + 1) → (Fin N → Space) → ℝ, ∀ c : Fin (k + 1) → ℝ, ∑ a, c a ^ 2 = 1 →
    S.IsState (∑ a, c a • ψ a) ∧ S.energy (∑ a, c a • ψ a) ≤ E}

noncomputable def mean {N : ℕ} (f ψ : (Fin N → Space) → ℝ) : ℝ :=
  ∫ x, f x * ψ x ^ 2

/-- The value of `A` in the ground state, or its least value if there are several: the lower limit of
`A ψ` as the energy of `ψ` tends to the lowest. -/
noncomputable def Particles.groundValue {N : ℕ} (S : Particles N) (A : ((Fin N → Space) → ℝ) → ℝ) : ℝ :=
  sSup {a | ∃ ε > 0, ∀ ψ, S.IsState ψ → S.energy ψ ≤ S.groundEnergy + ε → a ≤ A ψ}

noncomputable def nuclei : List (ℝ × Space) :=
  [(3, !₂[0.063, 0.604, -5.491]), (7, !₂[-0.088, 1.358, 2.47]), (14, !₂[-0.016, -1.121, 0.586]),
   (1, !₂[0.306, 3.141, 1.833]), (1, !₂[0.81, 0.063, -2.306]), (1, !₂[-0.466, 1.164, -8.556])]

noncomputable def quantity : ℝ :=
  (molecule 28 14 nuclei).groundEnergy

def Claim (bound : ℝ) : Prop :=
  bound ≤ quantity
```

## Numerical facts

These assertions were checked in ball arithmetic. The proof assumes them, as the proposition `Facts` about exact real numbers, with their definitions in the namespace `Numerics`. A body of `...` stands for an array in the certificate.

```python
def dN() -> Nat: ...
def dn() -> Nat: ...
def dM() -> Nat: ...
def dN1() -> Nat: ...
def dn1() -> Nat: ...
def dNS() -> Nat: ...
def dR() -> Nat: ...
def dw() -> Nat: ...
def dW() -> Nat: ...
def dP() -> Nat: ...
def dq() -> Nat: ...
def dq1() -> Nat: ...
def dK() -> Nat: ...
def dB() -> Nat: ...
def dI() -> Nat: ...
def dL() -> Nat: ...
def dch() -> Nat: ...
def dlen() -> Nat: ...
def dnb() -> Nat: ...
def dhb() -> Nat: ...
def dz() -> Nat: ...
def dzb() -> Nat: ...
def hn() -> Nat: ...
def hn1() -> Nat: ...
def hv() -> Nat: ...
def hu() -> Nat: ...
def Sh(i0: Nat, i1: Nat) -> Nat: ...
def Bx(i0: Nat, i1: Nat) -> Nat: ...
def hBx(i0: Nat, i1: Nat) -> Nat: ...
def Wa(i0: Nat) -> Nat: ...
def Wf(i0: Nat) -> Nat: ...
def Iv(i0: Nat, i1: Nat) -> Nat: ...
def Il(i0: Nat, i1: Nat) -> Nat: ...
def Iz(i0: Nat, i1: Nat) -> Nat: ...
def Sz(i0: Nat) -> Nat: ...
def Lk(i0: Nat, i1: Nat, i2: Nat) -> Nat: ...
def Mate(i0: Nat, i1: Nat) -> Nat: ...
def Llo(i0: Nat, i1: Nat, i2: Nat) -> Nat: ...
def Lhi(i0: Nat, i1: Nat, i2: Nat) -> Nat: ...
def Ltop(i0: Nat, i1: Nat, i2: Nat) -> Nat: ...
def Lq(i0: Nat) -> Nat: ...
def Zs(i0: Nat, i1: Nat) -> Nat: ...
def Lmu(i0: Nat, i1: Nat) -> Nat: ...
def Zi(i0: Nat, i1: Nat) -> Nat: ...
def Exl(i0: Nat) -> Real: ...
def Ec(i0: Nat, i1: Nat) -> Real: ...
def hEl(i0: Nat, i1: Nat) -> Real: ...
def hEc(i0: Nat, i1: Nat) -> Real: ...
def Rc(i0: Nat) -> Real: ...
def Rb0(i0: Nat) -> Real: ...
def Vc(i0: Nat) -> Real: ...
def Vb0(i0: Nat) -> Real: ...
def Uc(i0: Nat) -> Real: ...
def Ub0(i0: Nat) -> Real: ...
def C0(i0: Nat, i1: Nat) -> Real: ...
def hC0(i0: Nat, i1: Nat) -> Real: ...
def Wel(i0: Nat) -> Real: ...
def Wc(i0: Nat) -> Real: ...
def Dc0(i0: Nat) -> Real: ...
def Oal(i0: Nat) -> Real: ...
def Ol0(i0: Nat) -> Real: ...
def Oel(i0: Nat, i1: Nat, i2: Nat) -> Real: ...
def Om(i0: Nat, i1: Nat, i2: Nat) -> Real: ...
def He1(i0: Nat) -> Real: ...
def He2(i0: Nat) -> Real: ...
def k1() -> Real: ...
def dl() -> Real: ...
def Uo() -> Real: ...
def Be(i0: Nat) -> Real: ...
def Wb(i0: Nat) -> Real: ...
def Th(i0: Nat) -> Real: ...
def Up(i0: Nat) -> Real: ...
def Uq(i0: Nat, i1: Nat) -> Real: ...
def Kw(i0: Nat) -> Real: ...
def Xc(i0: Nat, i1: Nat) -> Real: ...
def Bm(i0: Nat, i1: Nat) -> Real: ...
def Tw(i0: Nat, i1: Nat) -> Real: ...
def Gca(i0: Nat, i1: Nat) -> Real: ...
def Gcb(i0: Nat, i1: Nat) -> Real: ...
def hP(i0: Nat, i1: Nat) -> Real: ...
def Dw(i0: Nat) -> Real: ...
def Sc(i0: Nat) -> Real: ...
def Zw(i0: Nat, i1: Nat) -> Real: ...
def Zw0() -> Real: ...
def Es(i0: Nat) -> Real: ...
def Nv(i0: Nat, i1: Nat) -> Real: ...
def Zn(a: Nat) -> Real:
    return 3 if a==0 else 7 if a==1 else 14 if a==2 else 1.0
def Sel(k: Nat, x: Real, y: Real, z: Real) -> Real:
    return x if k==0 else y if k==1 else z
@table(6,3)
def Rn(a: Nat, k: Nat) -> Real:
    return Sel(k,0.063,0.604,-5.491) if a==0 else Sel(k,-0.088,1.358,2.47) if a==1 else Sel(k,-0.016,-1.121,0.586) if a==2 else Sel(k,0.306,3.141,1.833) if a==3 else Sel(k,0.81,0.063,-2.306) if a==4 else Sel(k,-0.466,1.164,-8.556)
def Dn(a: Nat, b: Nat) -> Real:
    return ((Rn(a,0)-Rn(b,0))**2+(Rn(a,1)-Rn(b,1))**2+(Rn(a,2)-Rn(b,2))**2)
Enuc = sum(Zn(b)*Zn(a)/sqrt(Dn(b,a)) for a in range(6) for b in range(a))
def tri(a: Nat) -> Nat:
    return a*(a+1)//2
@table(tri(tri(dn())))
def pa(t: Nat) -> Nat:
    return 0 if t==0 else pa(t-1)+1 if tri(pa(t-1)+1)<=t else pa(t-1)
def pb(t: Nat) -> Nat:
    return t-tri(pa(t))
def tix(a: Nat, b: Nat) -> Nat:
    return tri(a)+b if b<=a else tri(b)+a
half = 1/2
def om(t: Nat) -> Real:
    return half if pa(t)==pb(t) else 1
pi1 = pi
pi3 = pi**3
def Kf(a: Real, A: Real, b: Real, B: Real) -> Real:
    return exp(-(a*b/(a+b))*((A-B)*(A-B)))
def Pc(a: Real, A: Real, b: Real, B: Real) -> Real:
    return (a*A+b*B)/(a+b)
def S1(a: Real, A: Real, b: Real, B: Real) -> Real:
    return sqrt(pi1/(a+b))*Kf(a,A,b,B)
def Tp(a: Real, A: Real, b: Real, B: Real) -> Real:
    m=a*b/(a+b)
    return 4*m**2*(A-B)**2-2*m
def Qp(a: Real, A: Real, b: Real, B: Real) -> Real:
    m=a*b/(a+b)
    return 16*m**4*(A-B)**4-48*m**3*(A-B)**2+12*m**2
def E1d(p: Real, P: Real, q: Real, Q: Real, b: Real) -> Real:
    u=p*q+b*(p+q)
    d=P-Q
    return exp(-(p*q*b*(d*d)/u))/sqrt(u)
def Bi(a: Real, A: Real, l: Real, h: Real) -> Real:
    r=sqrt(a)
    return sqrt(pi1)/2/r*(erf(r*(h-A))-erf(r*(l-A)))
def Oc(a: Real, b: Real) -> Real:
    return sqrt(pi1/(a+b))**3
def Oe(a: Real, b: Real) -> Real:
    return a*b/(a+b)
def Dl(i: Nat, j: Nat) -> Real:
    return real(1) if i==j else real(0)
@table(dNS())
def Ex(h: Nat) -> Real:
    return exp(Exl(h))
def Ea(k: Nat, t: Nat) -> Real:
    return Ex(Sh(k,t))
@table(3,hn1())
def hEa(k: Nat, t: Nat) -> Real:
    return exp(hEl(k,t))
@table(dR())
def Rb(m: Nat) -> Real:
    return abs(Rb0(m))
@table(hv())
def Vb(m: Nat) -> Real:
    return abs(Vb0(m))
@table(hu())
def Ub(m: Nat) -> Real:
    return exp(Ub0(m))
@table(dP())
def We(w: Nat) -> Real:
    return exp(Wel(w))
def Dc(w: Nat) -> Real:
    return abs(Dc0(w))
def Oa(k: Nat) -> Real:
    return exp(Oal(k))
def Ol(k: Nat) -> Real:
    return abs(Ol0(k))
def Ox(a: Nat, j: Nat, k: Nat) -> Real:
    return exp(Oel(a,j,k))
@table(dw())
def wc(k: Nat) -> Real:
    return Ol(k)*Oc(Oa(k),Oa(k))
@table(dw())
def wb(k: Nat) -> Real:
    return Oe(Oa(k),Oa(k))
@table(6,5,dw())
def Scc(a: Nat, j: Nat, k: Nat) -> Real:
    return Ol(k)*Om(a,j,k)*Oc(Oa(k),Ox(a,j,k))
@table(6,5,dw())
def Scb(a: Nat, j: Nat, k: Nat) -> Real:
    return Oe(Oa(k),Ox(a,j,k))
Oconst = sum(Ol(k)*sum(Om(a,i,k)*Om(b,j,k)*(Oc(Ox(a,i,k),Ox(b,j,k))*exp(-Oe(Ox(a,i,k),Ox(b,j,k))*Dn(a,b))) for a in range(6) for i in range(5) for b in range(6) for j in range(5)) for k in range(dw()))
@table(6,dW())
def WAc(a: Nat, w: Nat) -> Real:
    return Wc(w) if Wa(w)%6==a else 0
@table(6,dP())
def DAc(a: Nat, w: Nat) -> Real:
    return Dc(w) if Wa(w)%6==a else 0
def Wr(w: Nat, k: Nat) -> Real:
    return Rn(Wa(w)%6,k)
def Gl1(c: Real, b: Real, s: Real, t: Real) -> Real:
    e=exp(-b*s)
    return c*(e-(t-s)*b*(e if 0<c else exp(-b*t)))
def Gl0(c: Real, b: Real, s: Real, t: Real) -> Real:
    return 0 if c==0 else Gl1(c,b,s,t)
def Gz0(c: Real, b: Real, s: Real) -> Real:
    return 0 if c==0 else c*exp(-b*s)
def Gt0(c: Real, b: Real, s: Real) -> Real:
    return c if b==0 else min(c,0)*exp(-b*s)
def Grid(h: Nat, i: Nat) -> Real:
    return (exp(i/h)-1)/10000000000
cW = 0.00001
c0 = 0.0012
eps = 0.00000001
def fWl(a: Nat, s: Real, t: Real) -> Real:
    return sum(Gl0(WAc(a,m),We(m),s,t) for m in range(dW()))
def fWz(a: Nat, s: Real) -> Real:
    return sum(Gz0(WAc(a,m),We(m),s) for m in range(dW()))
def fWt(a: Nat, s: Real) -> Real:
    return sum(Gt0(WAc(a,m),We(m),s) for m in range(dW()))
def fNl(a: Nat, s: Real, t: Real) -> Real:
    return sum(Gl0(-WAc(a,m),We(m),s,t) for m in range(dW()))
def fNz(a: Nat, s: Real) -> Real:
    return sum(Gz0(-WAc(a,m),We(m),s) for m in range(dW()))
def fNt(a: Nat, s: Real) -> Real:
    return sum(Gt0(-WAc(a,m),We(m),s) for m in range(dW()))
def fDl(a: Nat, s: Real, t: Real) -> Real:
    return sum(Gl0(DAc(a,m),We(m),s,t) for m in range(dP()))
def fDz(a: Nat, s: Real) -> Real:
    return sum(Gz0(DAc(a,m),We(m),s) for m in range(dP()))
def fDt(a: Nat, s: Real) -> Real:
    return sum(Gt0(DAc(a,m),We(m),s) for m in range(dP()))
def fSl(a: Nat, j: Nat, s: Real, t: Real) -> Real:
    return sum(Gl0(Scc(a,j,m),Scb(a,j,m),s,t) for m in range(dw()))
def fSz(a: Nat, j: Nat, s: Real) -> Real:
    return sum(Gz0(Scc(a,j,m),Scb(a,j,m),s) for m in range(dw()))
def fSt(a: Nat, j: Nat, s: Real) -> Real:
    return sum(Gt0(Scc(a,j,m),Scb(a,j,m),s) for m in range(dw()))
def fRl(s: Real, t: Real) -> Real:
    return sum(Gl0(Rc(m),Rb(m),s,t) for m in range(dR()))
def fRz(s: Real) -> Real:
    return sum(Gz0(Rc(m),Rb(m),s) for m in range(dR()))
def fRt(s: Real) -> Real:
    return sum(Gt0(Rc(m),Rb(m),s) for m in range(dR()))
def fwl(s: Real, t: Real) -> Real:
    return sum(Gl0(-wc(m),wb(m),s,t) for m in range(dw()))
def fwz(s: Real) -> Real:
    return sum(Gz0(-wc(m),wb(m),s) for m in range(dw()))
def fwt(s: Real) -> Real:
    return sum(Gt0(-wc(m),wb(m),s) for m in range(dw()))
def fVl(s: Real, t: Real) -> Real:
    return sum(Gl0(Vc(m),Vb(m),s,t) for m in range(hv()))
def fVz(s: Real) -> Real:
    return sum(Gz0(Vc(m),Vb(m),s) for m in range(hv()))
def fVt(s: Real) -> Real:
    return sum(Gt0(Vc(m),Vb(m),s) for m in range(hv()))
def fUl(s: Real, t: Real) -> Real:
    return sum(Gl0(-Uc(m),Ub(m),s,t) for m in range(hu()))
def fUz(s: Real) -> Real:
    return sum(Gz0(-Uc(m),Ub(m),s) for m in range(hu()))
def fUt(s: Real) -> Real:
    return sum(Gt0(-Uc(m),Ub(m),s) for m in range(hu()))
@table(3,tri(dN1()))
def PA(k: Nat, t: Nat) -> Real:
    return Ea(k,pa(t))+Ea(k,pb(t))
@table(3,tri(dN1()))
def PC(k: Nat, t: Nat) -> Real:
    return Pc(Ea(k,pa(t)),Ec(k,pa(t)),Ea(k,pb(t)),Ec(k,pb(t)))
@table(tri(dN()),3)
def UX(u: Nat, k: Nat) -> Nat:
    return tix(Bx(k,pa(u)),Bx(k,pb(u)))
@table(tri(dN()))
def KK(u: Nat) -> Real:
    return (Kf(Ea(0,Bx(0,pa(u))),Ec(0,Bx(0,pa(u))),Ea(0,Bx(0,pb(u))),Ec(0,Bx(0,pb(u))))*Kf(Ea(1,Bx(1,pa(u))),Ec(1,Bx(1,pa(u))),Ea(1,Bx(1,pb(u))),Ec(1,Bx(1,pb(u))))*Kf(Ea(2,Bx(2,pa(u))),Ec(2,Bx(2,pa(u))),Ea(2,Bx(2,pb(u))),Ec(2,Bx(2,pb(u)))))
@table(3,dN1(),dN1())
def OS(k: Nat, i: Nat, j: Nat) -> Real:
    return S1(Ea(k,i),Ec(k,i),Ea(k,j),Ec(k,j))
@table(3,dN1(),dN1())
def OT(k: Nat, i: Nat, j: Nat) -> Real:
    return OS(k,i,j)*Tp(Ea(k,i),Ec(k,i),Ea(k,j),Ec(k,j))
@table(dN(),dN())
def MS(i: Nat, j: Nat) -> Real:
    return (OS(0,Bx(0,i),Bx(0,j))*OS(1,Bx(1,i),Bx(1,j))*OS(2,Bx(2,i),Bx(2,j)))
@table(dN(),dN())
def MT(i: Nat, j: Nat) -> Real:
    return -half*(OT(0,Bx(0,i),Bx(0,j))*OS(1,Bx(1,i),Bx(1,j))*OS(2,Bx(2,i),Bx(2,j))+OS(0,Bx(0,i),Bx(0,j))*OT(1,Bx(1,i),Bx(1,j))*OS(2,Bx(2,i),Bx(2,j))+OS(0,Bx(0,i),Bx(0,j))*OS(1,Bx(1,i),Bx(1,j))*OT(2,Bx(2,i),Bx(2,j)))
@table(dM(),dn())
def G0(q: Nat, i: Nat) -> Real:
    return sum(MS(i,j)*C0(q,j) for j in range(dn()))
@table(dM(),dM())
def GG(p: Nat, q: Nat) -> Real:
    return sum(C0(p,i)*G0(q,i) for i in range(dn()))
@table(dM(),dM())
def GL(p: Nat, i: Nat) -> Real:
    @table(dM())
    def d(q: Nat) -> Real:
        return sum(GG(p,k)*GL(q,k) for k in range(dM())) if q<p else 0
    @table(dM())
    def v(j: Nat) -> Real:
        return Dl(p,j)-sum(d(q)*GL(q,j) for q in range(p))
    return v(i)/sqrt(sum(v(j)*GG(j,k)*v(k) for j in range(dM()) for k in range(dM())))
assert all(0<sum(GL(p,j)*GG(j,k)*GL(p,k) for j in range(dM()) for k in range(dM())) for p in range(dM())) #gs
@table(dM(),dn())
def CC(p: Nat, i: Nat) -> Real:
    return sum(GL(p,j)*C0(j,i) for j in range(dM()))
@table(3,tri(hn1()))
def hPA(k: Nat, t: Nat) -> Real:
    return hEa(k,pa(t))+hEa(k,pb(t))
@table(3,tri(hn1()))
def hPC(k: Nat, t: Nat) -> Real:
    return Pc(hEa(k,pa(t)),hEc(k,pa(t)),hEa(k,pb(t)),hEc(k,pb(t)))
@table(tri(hn()),3)
def hUX(u: Nat, k: Nat) -> Nat:
    return tix(hBx(k,pa(u)),hBx(k,pb(u)))
@table(tri(hn()))
def hKK(u: Nat) -> Real:
    return (Kf(hEa(0,hBx(0,pa(u))),hEc(0,hBx(0,pa(u))),hEa(0,hBx(0,pb(u))),hEc(0,hBx(0,pb(u))))*Kf(hEa(1,hBx(1,pa(u))),hEc(1,hBx(1,pa(u))),hEa(1,hBx(1,pb(u))),hEc(1,hBx(1,pb(u))))*Kf(hEa(2,hBx(2,pa(u))),hEc(2,hBx(2,pa(u))),hEa(2,hBx(2,pb(u))),hEc(2,hBx(2,pb(u)))))
@table(3,hn1(),hn1())
def hOS(k: Nat, i: Nat, j: Nat) -> Real:
    return S1(hEa(k,i),hEc(k,i),hEa(k,j),hEc(k,j))
@table(3,hn1(),hn1())
def hOT(k: Nat, i: Nat, j: Nat) -> Real:
    return hOS(k,i,j)*Tp(hEa(k,i),hEc(k,i),hEa(k,j),hEc(k,j))
@table(hn(),hn())
def hMS(i: Nat, j: Nat) -> Real:
    return (hOS(0,hBx(0,i),hBx(0,j))*hOS(1,hBx(1,i),hBx(1,j))*hOS(2,hBx(2,i),hBx(2,j)))
@table(hn(),hn())
def hMT(i: Nat, j: Nat) -> Real:
    return -half*(hOT(0,hBx(0,i),hBx(0,j))*hOS(1,hBx(1,i),hBx(1,j))*hOS(2,hBx(2,i),hBx(2,j))+hOS(0,hBx(0,i),hBx(0,j))*hOT(1,hBx(1,i),hBx(1,j))*hOS(2,hBx(2,i),hBx(2,j))+hOS(0,hBx(0,i),hBx(0,j))*hOS(1,hBx(1,i),hBx(1,j))*hOT(2,hBx(2,i),hBx(2,j)))
@table(14,hn())
def hG0(q: Nat, i: Nat) -> Real:
    return sum(hMS(i,j)*hC0(q,j) for j in range(hn()))
@table(14,14)
def hGG(p: Nat, q: Nat) -> Real:
    return sum(hC0(p,i)*hG0(q,i) for i in range(hn()))
@table(14,14)
def hGL(p: Nat, i: Nat) -> Real:
    @table(14)
    def d(q: Nat) -> Real:
        return sum(hGG(p,k)*hGL(q,k) for k in range(14)) if q<p else 0
    @table(14)
    def v(j: Nat) -> Real:
        return Dl(p,j)-sum(d(q)*hGL(q,j) for q in range(p))
    return v(i)/sqrt(sum(v(j)*hGG(j,k)*v(k) for j in range(14) for k in range(14)))
assert all(0<sum(hGL(p,j)*hGG(j,k)*hGL(p,k) for j in range(14) for k in range(14)) for p in range(14)) #hgs
@table(14,hn())
def hCC(p: Nat, i: Nat) -> Real:
    return sum(hGL(p,j)*hC0(j,i) for j in range(14))
## rad
def Lf(z: Real, e: Real, r: Real, q: Real) -> Real:
    return 0 if z*q<e else z/r-e/q**2
def Lok(z: Real, e: Real, p: Real, q: Real) -> Real:
    return max(e-z*q,p)
def CellW(a: Nat, p: Real, q: Real) -> Real:
    x=fWz(a,p**2)+sum(fSz(a,j,p**2) for j in range(5))+cW
    y=fWl(a,p**2,q**2)+sum(fSl(a,j,p**2,q**2) for j in range(5))+cW
    z=Zn(a)
    return min(min(Lok(z,He2(a),p,q),min(x-Lf(z,He2(a),p,q),y-Lf(z,He2(a),q,q))),min(Lok(z,eps,p,q),min(x+fDz(a,p**2)-Lf(z,eps,p,q),y+fDl(a,p**2,q**2)-Lf(z,eps,q,q))))
assert all(0<CellW(a,Grid(800,i),Grid(800,i+1)) for a in range(6) for i in range(36000)) #cellW
assert all(0<He1(a) and 0<He2(a) and Zn(a)/Grid(800,36000)<fWt(a,Grid(800,36000)**2)+sum(fSt(a,j,Grid(800,36000)**2) for j in range(5))+cW for a in range(6)) #tailW
def Tg(p: Real, q: Real) -> Real:
    return 1/q+(q**2-p**2)/(2*q**3)
def CellR(p: Real, q: Real) -> Real:
    x=fRz(p**2)
    y=fRl(p**2,q**2)
    return min(min(x,y),min(x*(Tg(p,q)+fwz(p**2)+c0)-1,y*(1/q+fwl(p**2,q**2)+c0)-1))
assert all(0<CellR(Grid(15000,i)*1000000000,Grid(15000,i+1)*1000000000) for i in range(210000)) #cellR
Rend = Grid(15000,210000)*1000000000
assert 0<fRt(Rend**2) and 1<fRt(Rend**2)*(fwt(Rend**2)+c0) #tailR
def CellV(p: Real, q: Real) -> Real:
    return min(min(Lok(1,eps,p,q),min(fVz(p**2)-Lf(1,eps,p,q),fVl(p**2,q**2)-Lf(1,eps,q,q))),min(Tg(p,q)+fUz(p**2),1/q+fUl(p**2,q**2))+eps)
assert all(0<CellV(Grid(2000,i),Grid(2000,i+1)) for i in range(80000)) #cellV
assert 1/Grid(2000,80000)<fVt(Grid(2000,80000)**2) and 0<fUt(Grid(2000,80000)**2)+eps #tailV
## hf
@table(hn(),hn())
def hD(i: Nat, j: Nat) -> Real:
    return sum(hCC(p,i)*hCC(p,j) for p in range(14))
@table(hn(),hn())
def hV(i: Nat, j: Nat) -> Real:
    return sum(Zn(a)*Uc(m)*((Kf(hEa(0,hBx(0,j)),hEc(0,hBx(0,j)),Ub(m),Rn(a,0))*S1(hEa(0,hBx(0,i)),hEc(0,hBx(0,i)),hEa(0,hBx(0,j))+Ub(m),Pc(hEa(0,hBx(0,j)),hEc(0,hBx(0,j)),Ub(m),Rn(a,0))))*(Kf(hEa(1,hBx(1,j)),hEc(1,hBx(1,j)),Ub(m),Rn(a,1))*S1(hEa(1,hBx(1,i)),hEc(1,hBx(1,i)),hEa(1,hBx(1,j))+Ub(m),Pc(hEa(1,hBx(1,j)),hEc(1,hBx(1,j)),Ub(m),Rn(a,1))))*(Kf(hEa(2,hBx(2,j)),hEc(2,hBx(2,j)),Ub(m),Rn(a,2))*S1(hEa(2,hBx(2,i)),hEc(2,hBx(2,i)),hEa(2,hBx(2,j))+Ub(m),Pc(hEa(2,hBx(2,j)),hEc(2,hBx(2,j)),Ub(m),Rn(a,2))))) for a in range(6) for m in range(hu()))
def hTwo(z: Nat) -> Real:
    @table(tri(tri(hn1())),3,hv())
    def hTT(t: Nat, k: Nat, m: Nat) -> Real:
        a=pa(t)
        b=pb(t)
        return E1d(hPA(k,a),hPC(k,a),hPA(k,b),hPC(k,b),Vb(m))
    def hII(u: Nat, v: Nat) -> Real:
        x0=tix(hUX(u,0),hUX(v,0))
        x1=tix(hUX(u,1),hUX(v,1))
        x2=tix(hUX(u,2),hUX(v,2))
        return pi3*hKK(u)*hKK(v)*sum(Vc(m)*(hTT(x0,0,m)*hTT(x1,1,m)*hTT(x2,2,m)) for m in range(hv()))
    def f(u: Nat, v: Nat) -> Real:
        return om(u)*om(v)*hII(u,v)*(8*hD(pa(u),pb(u))*hD(pa(v),pb(v))-2*(hD(pa(u),pa(v))*hD(pb(u),pb(v))+hD(pa(u),pb(v))*hD(pb(u),pa(v))))
    return 2*sum(om(t)*f(pa(t),pb(t)) for t in range(tri(tri(hn()))))
assert show(2*((1+108*eps)*sum(hD(i,j)*hMT(i,j) for i in range(hn()) for j in range(hn()))-sum(hD(i,j)*hV(i,j) for i in range(hn()) for j in range(hn())))+hTwo(0)+756*eps+Enuc)<-352.492 #upper
## one
nm = dM()+dK()
def Gc(c: Nat, m: Nat, n: Nat) -> Real:
    return Gca(c,tix(m,n))+Gcb(c,tix(m,n))
@table(tri(dW()))
def Wq(u: Nat) -> Real:
    return 2*om(u)*Wc(pa(u))*Wc(pb(u))*(Kf(We(pa(u)),Wr(pa(u),0),We(pb(u)),Wr(pb(u),0))*Kf(We(pa(u)),Wr(pa(u),1),We(pb(u)),Wr(pb(u),1))*Kf(We(pa(u)),Wr(pa(u),2),We(pb(u)),Wr(pb(u),2)))
def Chunk(c: Nat) -> Nat:
    z = c*dlen()
    @table(dlen())
    def a(j: Nat) -> Real:
        return We(pa(z+j))+We(pb(z+j))
    @table(3,dlen())
    def p(k: Nat, j: Nat) -> Real:
        return Pc(We(pa(z+j)),Wr(pa(z+j),k),We(pb(z+j)),Wr(pb(z+j),k))
    @table(tri(dNS()),dlen())
    def s(h: Nat, j: Nat) -> Real:
        return 0 if Wf(z+j)==0 else sqrt(pi1/(a(j)+(Ex(pa(h))+Ex(pb(h)))))
    @table(tri(dNS()),dlen())
    def e(h: Nat, j: Nat) -> Real:
        return 0 if Wf(z+j)==0 else -Oe(a(j),Ex(pa(h))+Ex(pb(h)))
    def g(k: Nat, t: Nat, j: Nat) -> Real:
        h=tix(Sh(k,pa(t)),Sh(k,pb(t)))
        d=p(k,j)-PC(k,t)
        return s(h,j)*exp(e(h,j)*(d*d))
    @table(3,tri(dN1()),dlen())
    def f(k: Nat, t: Nat, j: Nat) -> Real:
        return 0 if Wf(z+j)==0 else g(k,t,j)
    @table(tri(dN()))
    def w(u: Nat) -> Real:
        x0=UX(u,0)
        x1=UX(u,1)
        x2=UX(u,2)
        return KK(u)*sum(0 if Wf(z+j)==0 else Wq(z+j)*(f(0,x0,j)*f(1,x1,j)*f(2,x2,j)) for j in range(dlen()))
    @table(nm,dN())
    def y(m: Nat, i: Nat) -> Real:
        return sum(w(tix(i,j))*Xc(m,j) for j in range(dN()))
    def r(m: Nat, n: Nat) -> Real:
        return sum(Xc(m,i)*y(n,i) for i in range(dN()))
    return sum(0 if abs(r(m,n)-Gc(c,m,n))<Tw(c,m)*Tw(c,n) else 1 for m in range(nm) for n in range(nm))
assert dch()*dlen()==tri(dW()) and all(Chunk(c)==0 for c in range(dch())) #chunk
eW = sum(abs(Wq(u)) if Wf(u)==0 else 0 for u in range(tri(dW())))
@table(3,dN1(),dP())
def K3(k: Nat, j: Nat, w: Nat) -> Real:
    return Kf(Ea(k,j),Ec(k,j),We(w),Wr(w,k))
@table(3,dN1(),dP())
def C3(k: Nat, j: Nat, w: Nat) -> Real:
    return Pc(Ea(k,j),Ec(k,j),We(w),Wr(w,k))
@table(3,dN1(),dN1(),dP())
def OW(k: Nat, i: Nat, j: Nat, w: Nat) -> Real:
    return K3(k,j,w)*S1(Ea(k,i),Ec(k,i),Ea(k,j)+We(w),C3(k,j,w))
@table(3,dN1(),dN1(),dW())
def OV(k: Nat, i: Nat, j: Nat, w: Nat) -> Real:
    return OW(k,i,j,w)*Tp(Ea(k,i),Ec(k,i),Ea(k,j)+We(w),C3(k,j,w))
@table(3,dN1(),dN1())
def OQ(k: Nat, i: Nat, j: Nat) -> Real:
    return OS(k,i,j)*Qp(Ea(k,i),Ec(k,i),Ea(k,j),Ec(k,j))
def MW(i: Nat, j: Nat) -> Real:
    return sum(Wc(w)*(OW(0,Bx(0,i),Bx(0,j),w)*OW(1,Bx(1,i),Bx(1,j),w)*OW(2,Bx(2,i),Bx(2,j),w)) for w in range(dW()))
def MD(i: Nat, j: Nat) -> Real:
    return sum(Dc(w)*(OW(0,Bx(0,i),Bx(0,j),w)*OW(1,Bx(1,i),Bx(1,j),w)*OW(2,Bx(2,i),Bx(2,j),w)) for w in range(dP()))
def MV(i: Nat, j: Nat) -> Real:
    return -half*sum(Wc(w)*(OV(0,Bx(0,i),Bx(0,j),w)*OW(1,Bx(1,i),Bx(1,j),w)*OW(2,Bx(2,i),Bx(2,j),w)+OW(0,Bx(0,i),Bx(0,j),w)*OV(1,Bx(1,i),Bx(1,j),w)*OW(2,Bx(2,i),Bx(2,j),w)+OW(0,Bx(0,i),Bx(0,j),w)*OW(1,Bx(1,i),Bx(1,j),w)*OV(2,Bx(2,i),Bx(2,j),w)) for w in range(dW()))
def MQ(i: Nat, j: Nat) -> Real:
    return ((OQ(0,Bx(0,i),Bx(0,j))*OS(1,Bx(1,i),Bx(1,j))*OS(2,Bx(2,i),Bx(2,j))+OS(0,Bx(0,i),Bx(0,j))*OQ(1,Bx(1,i),Bx(1,j))*OS(2,Bx(2,i),Bx(2,j))+OS(0,Bx(0,i),Bx(0,j))*OS(1,Bx(1,i),Bx(1,j))*OQ(2,Bx(2,i),Bx(2,j)))+2*(OS(0,Bx(0,i),Bx(0,j))*OT(1,Bx(1,i),Bx(1,j))*OT(2,Bx(2,i),Bx(2,j))+OT(0,Bx(0,i),Bx(0,j))*OS(1,Bx(1,i),Bx(1,j))*OT(2,Bx(2,i),Bx(2,j))+OT(0,Bx(0,i),Bx(0,j))*OT(1,Bx(1,i),Bx(1,j))*OS(2,Bx(2,i),Bx(2,j))))/4
@table(dN(),dN())
def MH(i: Nat, j: Nat) -> Real:
    return MT(i,j)-MW(i,j)
@table(dN(),dN())
def MA(i: Nat, j: Nat) -> Real:
    return MH(i,j)+k1()*MS(i,j)+4*MD(i,j)+192*eps*MT(i,j)+1/dl()*(MQ(i,j)-2*MV(i,j)+eW*MS(i,j))
@table(nm,dN())
def Fc(m: Nat, i: Nat) -> Real:
    return (CC(m,i) if i<dn() else 0) if m<dM() else (Uq(m-dM(),i) if i<dq() else 0)
@table(nm,dN())
def Zc(m: Nat, i: Nat) -> Real:
    return k1()*Xc(m,i)-sum(Bm(m,n)*Fc(n,i) for n in range(nm))
@table(nm,dN())
def XAX0(n: Nat, i: Nat) -> Real:
    return sum(MA(i,j)*Xc(n,j) for j in range(dN()))
@table(nm,nm)
def XAX(m: Nat, n: Nat) -> Real:
    return sum(Xc(m,i)*XAX0(n,i) for i in range(dN()))
@table(nm,dN())
def XHZ0(n: Nat, i: Nat) -> Real:
    return sum(MH(i,j)*Zc(n,j) for j in range(dN()))
@table(nm,nm)
def XHZ(m: Nat, n: Nat) -> Real:
    return sum(Xc(m,i)*XHZ0(n,i) for i in range(dN()))
@table(nm,dN())
def ZSZ0(n: Nat, i: Nat) -> Real:
    return sum(MS(i,j)*Zc(n,j) for j in range(dN()))
@table(nm,nm)
def ZSZ(m: Nat, n: Nat) -> Real:
    return sum(Zc(m,i)*ZSZ0(n,i) for i in range(dN()))
@table(nm,dN())
def FSX0(n: Nat, i: Nat) -> Real:
    return sum(MS(i,j)*Xc(n,j) for j in range(dN()))
@table(nm,nm)
def FSX(m: Nat, n: Nat) -> Real:
    return sum(Fc(m,i)*FSX0(n,i) for i in range(dN()))
def Res(j: Nat, m: Nat) -> Real:
    return Dl(dM()+j,m)-FSX(dM()+j,m)
def Q2(m: Nat, n: Nat) -> Real:
    return 2*Bm(m,n)-sum(Kw(j)*(Res(j,m)*Res(j,n)) for j in range(dK()))-XAX(m,n)-1/dl()*(2*XHZ(m,n)+ZSZ(m,n)+sum(Gc(c,m,n)+nm*(Tw(c,m)**2*Dl(m,n)) for c in range(dch())))
assert psd(nm, lambda m,n: Q2(m,n)-(hP(m,n) if m<dM() and n<dM() else 0)) #st2
assert dn()<=dN() and dq()<=dN() and 0<dl() and 0<dM() #sizes
## box
t1c = 1-8*sum(He1(a)+4/3*He2(a) for a in range(6))
un = 224/67108864
def Co(k: Nat, x: Nat) -> Real:
    return Rn(2,k)-112+un*x
def Pos(b: Nat, k: Nat) -> Nat:
    return Il(k,Iv(k,b))
@table(dB()+1)
def Ds(b: Nat) -> Real:
    return un*(Sz(b)+1)
@table(dB()+1,3)
def Lo(b: Nat, k: Nat) -> Real:
    return Co(k,Pos(b,k))
def Bit(c: Nat, k: Nat) -> Nat:
    return c//2**k%2
def Par(x: Nat) -> Nat:
    return (Bit(x%8,0)+Bit(x%8,1)+Bit(x%8,2)+(1 if x//8==dB() else 0))%2
def Cor(x: Nat, k: Nat) -> Nat:
    return Pos(x//8,k)+Bit(x%8,k)*(Sz(x//8)+1)
def Lnk(x: Nat, k: Nat) -> Nat:
    return Lk(x//8,k,Bit(x%8,k))
assert all(Mate(k,x)<(dB()+1)*8 and Mate(k,Mate(k,x))==x and Par(x)+Par(Mate(k,x))==1 and Lnk(Mate(k,x),k)==Lnk(x,k) and all(Cor(Mate(k,x),j)==Cor(x,j) for j in range(3)) for k in range(3) for x in range((dB()+1)*8)) #mate
assert all(Iz(k,Iv(k,b))==Sz(b) and Lk(b,k,0)<dL() and Lk(b,k,1)<dL() for b in range(dB()) for k in range(3)) #ivs
assert all(Lk(dB(),k,0)==0 and Lk(dB(),k,1)==0 and all(Lo(dB(),k)+100<Rn(a,k) and Rn(a,k)+100<Lo(dB(),k)+Ds(dB()) for a in range(6)) for k in range(3)) #big
assert 0<t1c and 0<Uo() and Uo()<k1()+sum(fNt(a,10000) for a in range(6)) #outer
tiny = 0.000000000000000000000000000001
def Near1(l: Real, h: Real) -> Real:
    return max(0,max(l,-(l+h)))**2
def Far1(l: Real, h: Real) -> Real:
    return max(l+h,-l)**2
def Sup1(a: Nat, x0: Real, x1: Real, x2: Real, h: Real) -> Real:
    s=(Near1(x0-Rn(a,0),h)+Near1(x1-Rn(a,1),h)+Near1(x2-Rn(a,2),h))
    t=(Far1(x0-Rn(a,0),h)+Far1(x1-Rn(a,1),h)+Far1(x2-Rn(a,2),h))
    return -min(fNz(a,s),fNl(a,s,t))-He1(a)/(t+tiny)
@table(dB(),4,4,4)
def Wsub(b: Nat, i: Nat, j: Nat, k: Nat) -> Real:
    h=Ds(b)/4
    return sum(Sup1(a,Lo(b,0)+i*h,Lo(b,1)+j*h,Lo(b,2)+k*h,h) for a in range(6))-k1()
assert all(0<Up(b) and 0<Th(b) and Th(b)<1 and Wb(b)<=Be(b) and Be(b)+Up(b)<=t1c/2*(8*Th(b)/Ds(b)**2) and all(Wsub(b,i,j,k)<Be(b) for i in range(4) for j in range(4) for k in range(4)) and (Be(b)-Wb(b))*sum(1/(Be(b)-Wsub(b,i,j,k)) for i in range(4) for j in range(4) for k in range(4))<=64 for b in range(dB())) #cells
@table(dB())
def Rs(b: Nat) -> Real:
    return Ds(b)**3*(1+2/3*(Th(b)/(1-Th(b))))/t1c
@table(dB()*6)
def Fl(x: Nat) -> Nat:
    return Lk(x//6,x%6//2,x%2)
@table(dL())
def Gl(t: Nat) -> Real:
    return 0 if t==0 else 1/sum(Rs(x//6) if Fl(x)==t else 0 for x in range(dB()*6))
@table(dB()*6)
def Fd(x: Nat) -> Real:
    return (2*real(x%2)-1)*Ds(x//6)**2
@table(3,dI(),dq1())
def B1(k: Nat, t: Nat, i: Nat) -> Real:
    return Bi(Ea(k,i),Ec(k,i),Co(k,Il(k,t)),Co(k,Il(k,t))+un*(Iz(k,t)+1))
@table(3,tri(dq1()),dI())
def B2(k: Nat, u: Nat, t: Nat) -> Real:
    return Bi(PA(k,u),PC(k,u),Co(k,Il(k,t)),Co(k,Il(k,t))+un*(Iz(k,t)+1))
@table(dB(),dq())
def BL0(b: Nat, i: Nat) -> Real:
    return (B1(0,Iv(0,b),Bx(0,i))*B1(1,Iv(1,b),Bx(1,i))*B1(2,Iv(2,b),Bx(2,i)))
@table(dB(),dK())
def BL(b: Nat, j: Nat) -> Real:
    return sum(Uq(j,i)*BL0(b,i) for i in range(dq()))
@table(dB())
def Bw(b: Nat) -> Real:
    return 1/Up(b)-1/Uo()
@table(tri(dq()))
def BG(u: Nat) -> Real:
    x0=UX(u,0)
    x1=UX(u,1)
    x2=UX(u,2)
    return KK(u)*sum(Bw(b)*(B2(0,x0,Iv(0,b))*B2(1,x1,Iv(1,b))*B2(2,x2,Iv(2,b))) for b in range(dB()))+1/Uo()*MS(pa(u),pb(u))
@table(dK(),dq())
def UGU0(n: Nat, i: Nat) -> Real:
    return sum(BG(tix(i,j))*Uq(n,j) for j in range(dq()))
@table(dK(),dK())
def UGU(m: Nat, n: Nat) -> Real:
    return sum(Uq(m,i)*UGU0(n,i) for i in range(dq()))
@table(dB())
def Bv(b: Nat) -> Real:
    return 1/Ds(b)**3/Up(b)
assert all(0<Kw(j) for j in range(dK())) and psd(dK(), lambda i,j: (1-1/Kw(i))*Dl(i,j)-UGU(i,j)+sum(Bv(b)*(BL(b,i)*BL(b,j)) for b in range(dB()))) #fluct
def FV(a: Nat, b: Nat) -> Real:
    return sum(Gl(Fl(a*6+f))*Fd(a*6+f)*Fd(b*6+g) if Fl(b*6+g)==Fl(a*6+f) else 0 for f in range(6) for g in range(6))+sum(BL(a,j)*BL(b,j) for j in range(dK()))-Wb(a)*Ds(a)**3*Dl(a,b)
assert psd(dB(), lambda a,b: 2*FV(a,b) if b<a else FV(a,b) if a==b else 0) #fv
## two
def St(p: Nat) -> Nat:
    return dM()-1-p
assert all(CC(p,i)==0 for p in range(dM()) for i in range(St(p))) #trap
@table(tri(tri(dn1())),3,dR())
def TT(t: Nat, k: Nat, m: Nat) -> Real:
    a=pa(t)
    b=pb(t)
    return E1d(PA(k,a),PC(k,a),PA(k,b),PC(k,b),Rb(m))
def II(u: Nat, v: Nat) -> Real:
    x0=tix(UX(u,0),UX(v,0))
    x1=tix(UX(u,1),UX(v,1))
    x2=tix(UX(u,2),UX(v,2))
    return pi3*KK(u)*KK(v)*sum(Rc(m)*(TT(x0,0,m)*TT(x1,1,m)*TT(x2,2,m)) for m in range(dR()))
np = tri(dM())
def IT0(t: Nat) -> Real:
    return om(t)*(om(pa(t))*om(pb(t))*II(pa(t),pb(t)))
@table(tri(tri(dn()))+1)
def IT(t: Nat) -> Real:
    return 0 if t==0 else IT0(t-1)
@table(tri(dn()),dM(),dn())
def Y1(u: Nat, s: Nat, c: Nat) -> Real:
    z=St(s)
    x=tri(u)
    y=tri(c)
    return sum(IT(x+(y+(z+j))+1 if y+(z+j)<=u else 0)*CC(s,z+j) for j in range(c+1-z)) if c<pa(u)+1 else 0
def N1(u: Nat, r: Nat, s: Nat) -> Real:
    z=max(St(r),St(s))
    return sum(CC(r,z+j)*Y1(u,s,z+j) for j in range(pa(u)+1-z))
@table(np,tri(dn()))
def H1(w: Nat, u: Nat) -> Real:
    return N1(u,pa(w),pb(w))+N1(u,pb(w),pa(w))
@table(np,dM(),dn())
def Y2(w: Nat, s: Nat, c: Nat) -> Real:
    z=St(s)
    y=tri(c)
    return sum(H1(w,y+(z+j))*CC(s,z+j) for j in range(c+1-z))
def N2(w: Nat, r: Nat, s: Nat) -> Real:
    z=max(St(r),St(s))
    return sum(CC(r,z+j)*Y2(w,s,z+j) for j in range(dn()-z))
@table(np,np)
def H2(w: Nat, v: Nat) -> Real:
    return N2(w,pa(v),pb(v))+N2(w,pb(v),pa(v))
def MO(p: Nat, q: Nat, r: Nat, s: Nat) -> Real:
    return H2(tix(p,q),tix(r,s))+H2(tix(r,s),tix(p,q))
def Dot(x: Nat, y: Nat) -> Nat:
    return x%4294967296*(y%4294967296)+x//4294967296*(y//4294967296)
def Hs(x: Nat) -> Nat:
    return x%4294967296+x//4294967296
def Vl(x: Nat, j: Nat) -> Real:
    return real(x%4294967296 if j%2==0 else x//4294967296)-268435456
def Rnd(x: Real, k: Nat, a: Nat) -> Nat:
    return a if k==0 else Rnd(x,k-1,a+2**(k-1) if a+2**(k-1)<x else a)
def Round(x: Real) -> Nat:
    return Rnd(x+268435456+half,29,0)
def Lraw(s: Nat, j: Nat, i: Nat) -> Nat:
    z=Llo(s,j,i)+256*Lhi(s,j,i)+65536*Ltop(s,j,i)
    m=Lmu(s,j)
    return 268435456+z//2*m if z%2==0 else 268435456-(z+1)//2*m
def Lmul(x: Nat, y: Nat) -> Nat:
    return x*y+(536870912-x)*(536870912-y)
def Lfix(x: Nat) -> Nat:
    return (x+268435456)//536870912-(dM()-1)*268435456
@table(100*dzb()*dM()*dM())
def La(x: Nat) -> Nat:
    c=x//dM()//dM()
    return Lraw(c%2,c//2,Zs(x//dM()%dM(),x%dM()))
@table(100*dzb()*dM()*dM())
def Lb(x: Nat) -> Nat:
    m=dM()
    y=(x//m//m*m+x%m)*m
    z=x//m%m*m
    return Lfix(sum(Lmul(La(y+k),Lq(z+k)) for k in range(m)))
def Lc(c: Nat, x: Nat) -> Nat:
    m=dM()
    y=(c*m+x%m)*m
    z=x//m*m
    return Lfix(sum(Lmul(Lb(y+k),Lq(z+k)) for k in range(m)))
def qLe(i: Nat, j: Nat) -> Nat:
    return Lraw(i//dz(),j,0) if i%dz()==0 else Lc(2*j+i//dz(),i%dz()-1)
@table(2*dz()*(dzb()*25))
def qLp(x: Nat) -> Nat:
    i=x//(dzb()*25)
    j=x%(dzb()*25)
    return qLe(i,2*j)+4294967296*qLe(i,2*j+1)
@table(2*dz())
def qLs(i: Nat) -> Real:
    return real(sum(Hs(qLp(i*(dzb()*25)+k)) for k in range(dzb()*25)))
def qLv(i: Nat, j: Nat) -> Real:
    return Vl(qLp(i*(dzb()*25)+j//2),j)
def LL(i: Nat, j: Nat) -> Real:
    h=25
    x=i*(dzb()*h)
    y=j*(dzb()*h)
    return sum(real(sum(Dot(qLp(x+(b*h+k)),qLp(y+(b*h+k))) for k in range(h))) for b in range(dzb()))-268435456*(qLs(i)+qLs(j))+real(dzb()*h)*144115188075855872
@table(2,tri(dz()))
def ZZ(s: Nat, t: Nat) -> Real:
    return LL(s*dz()+pa(t),s*dz()+pb(t))
def Z4(s: Nat, a: Nat, p: Nat, b: Nat, q: Nat) -> Real:
    return Zw(a,p)*Zw(b,q)*ZZ(s,tix(Zi(a,p),Zi(b,q)))
def K4(p: Nat, q: Nat, r: Nat, s: Nat) -> Real:
    return Z4(0,r,p,q,s)-Z4(1,r,p,q,s)-2*Z4(1,s,p,q,r)-(2*abs(Es(p)) if p==r and q==s else 0)
def Sg(s: Nat) -> Real:
    return 1-2*real(s)
@table(2,np,np)
def RR(s: Nat, u: Nat, v: Nat) -> Real:
    return Dw(u)*Dw(v)*(2*(MO(pa(u),pa(v),pb(u),pb(v))+Sg(s)*MO(pa(u),pb(v),pb(u),pa(v))))
def B0(s: Nat, u: Nat, v: Nat) -> Real:
    a=pa(u)
    b=pb(u)
    c=pa(v)
    d=pb(v)
    return om(u)*om(v)*(K4(a,b,c,d)+K4(b,a,d,c)+Sg(s)*(K4(a,b,d,c)+K4(b,a,c,d)))/4
@table(2,tri(np))
def BB(s: Nat, t: Nat) -> Real:
    return (B0(s,pa(t),pb(t))+B0(s,pb(t),pa(t)))/2/(Dw(pa(t))*Dw(pb(t)))
eR = Sc(0)*0.501
eB = Sc(1)*0.501
def qRe(i: Nat, j: Nat) -> Nat:
    return Round((RR(i//np,i%np,j)+(np+1)*eR*Dl(i%np,j))/Sc(0))
@table(2*np*(dnb()*dhb()))
def qRp(x: Nat) -> Nat:
    i=x//(dnb()*dhb())
    j=x%(dnb()*dhb())
    return qRe(i,2*j)+4294967296*qRe(i,2*j+1)
@table(2*np)
def qRs(i: Nat) -> Real:
    return real(sum(Hs(qRp(i*(dnb()*dhb())+k)) for k in range(dnb()*dhb())))
def qRv(i: Nat, j: Nat) -> Real:
    return Vl(qRp(i*(dnb()*dhb())+j//2),j)
def qBe(i: Nat, j: Nat) -> Nat:
    return Round((BB(i//np,tix(i%np,j))+np*eB*Dl(i%np,j))/Sc(1))
@table(2*np*(dnb()*dhb()))
def qBp(x: Nat) -> Nat:
    i=x//(dnb()*dhb())
    j=x%(dnb()*dhb())
    return qBe(i,2*j)+4294967296*qBe(i,2*j+1)
@table(2*np)
def qBs(i: Nat) -> Real:
    return real(sum(Hs(qBp(i*(dnb()*dhb())+k)) for k in range(dnb()*dhb())))
def qBv(i: Nat, j: Nat) -> Real:
    return Vl(qBp(i*(dnb()*dhb())+j//2),j)
def RB(i: Nat, j: Nat) -> Real:
    h=dhb()
    x=i*(dnb()*h)
    y=j*(dnb()*h)
    return sum(real(sum(Dot(qRp(x+(b*h+k)),qBp(y+(b*h+k))) for k in range(h))) for b in range(dnb()))-268435456*(qRs(i)+qBs(j))+real(dnb()*h)*144115188075855872
@table(2,np,np)
def YY(s: Nat, u: Nat, v: Nat) -> Real:
    return RB(s*np+u,s*np+v)
def qYe(i: Nat, j: Nat) -> Nat:
    return Round(YY(i//np,i%np,j)/Sc(2))
@table(2*np*(dnb()*dhb()))
def qYp(x: Nat) -> Nat:
    i=x//(dnb()*dhb())
    j=x%(dnb()*dhb())
    return qYe(i,2*j)+4294967296*qYe(i,2*j+1)
@table(2*np)
def qYs(i: Nat) -> Real:
    return real(sum(Hs(qYp(i*(dnb()*dhb())+k)) for k in range(dnb()*dhb())))
def qYv(i: Nat, j: Nat) -> Real:
    return Vl(qYp(i*(dnb()*dhb())+j//2),j)
def qZe(i: Nat, j: Nat) -> Nat:
    return Round((YY(i//np,i%np,j)-Sc(2)*qYv(i,j))/Sc(3))
@table(2*np*(dnb()*dhb()))
def qZp(x: Nat) -> Nat:
    i=x//(dnb()*dhb())
    j=x%(dnb()*dhb())
    return qZe(i,2*j)+4294967296*qZe(i,2*j+1)
@table(2*np)
def qZs(i: Nat) -> Real:
    return real(sum(Hs(qZp(i*(dnb()*dhb())+k)) for k in range(dnb()*dhb())))
def qZv(i: Nat, j: Nat) -> Real:
    return Vl(qZp(i*(dnb()*dhb())+j//2),j)
def YR(i: Nat, j: Nat) -> Real:
    h=dhb()
    x=i*(dnb()*h)
    y=j*(dnb()*h)
    return sum(real(sum(Dot(qYp(x+(b*h+k)),qRp(y+(b*h+k))) for k in range(h))) for b in range(dnb()))-268435456*(qYs(i)+qRs(j))+real(dnb()*h)*144115188075855872
def ZR(i: Nat, j: Nat) -> Real:
    h=dhb()
    x=i*(dnb()*h)
    y=j*(dnb()*h)
    return sum(real(sum(Dot(qZp(x+(b*h+k)),qRp(y+(b*h+k))) for k in range(h))) for b in range(dnb()))-268435456*(qZs(i)+qRs(j))+real(dnb()*h)*144115188075855872
assert dnb()*dhb()*2==np and 0<eR and all(0<Dw(u) for u in range(np)) #baz0
assert all(abs(RR(s,u,v)+(np+1)*eR*Dl(u,v)-Sc(0)*qRv(s*np+u,v))<=eR and abs(BB(s,tix(u,v))+np*eB*Dl(u,v)-Sc(1)*qBv(s*np+u,v))<=eB and qBv(s*np+u,v)==qBv(s*np+v,u) and abs(YY(s,u,v)-Sc(2)*qYv(s*np+u,v)-Sc(3)*qZv(s*np+u,v))<=Sc(3) and abs(qRv(s*np+u,v))<=268435456 for s in range(2) for u in range(np) for v in range(np)) #baz1
Sc4 = Sc(0)*Sc(0)*Sc(1)
def RBR(s: Nat, u: Nat, v: Nat) -> Real:
    return Sc(2)*YR(s*np+u,s*np+v)+Sc(3)*ZR(s*np+u,s*np+v)
assert 0<Sc4 and all(psd(np, lambda u,v: Sc(0)*qRv(s*np+u,v)-Sc4*((2*RBR(s,u,v) if v<u else RBR(s,u,v) if u==v else 0)+np*(2*(np*(Sc(3)*268435456)))*Dl(u,v))) for s in range(2)) #baz2
assert psd(dM(), lambda p,q: hP(p,q)-half*sum(Z4(0,a,p,a,q)+3*Z4(1,a,p,a,q) for a in range(dM()))-Zw(p,q)*Zw0()*ZZ(0,tix(Zi(p,q),0))-27*abs(Es(p))*Dl(p,q)+sum(Nv(j,p)*Nv(j,q) for j in range(dM()))) #last
assert -362.6822<show(Enuc-half*Oconst-14*sum(wc(k) for k in range(dw()))-378*c0-28*(k1()+dl()+6*cW)-half*(Zw0()*Zw0()*ZZ(0,tix(0,0)))-2*sum(Nv(j,p)*Nv(j,p) for j in range(dM()) for p in range(dM()))) #lower
```

## Proof

Comments that start with `-->` or `/->` are Lean's own output: what is new in the first goal and its hypotheses before the next tactic, apart from very long entries. In them, … is a subterm that hasn't changed since that goal or hypothesis was last shown.

```lean
open MeasureTheory Finset
noncomputable section
set_option maxHeartbeats 1000000
abbrev E3 := Fin 3 → ℝ
def r2 (x y : E3) : ℝ := ∑ k, (x k - y k)^2
lemma r2_nn (x y) : 0 ≤ r2 x y := by unfold r2; positivity
lemma r2_comm (x y) : r2 x y = r2 y x := sum_congr rfl fun _ _ => by ring
section
variable {X : Type*} [TopologicalSpace X] {f g : X → ℝ}
structure Bd (f : X → ℝ) : Prop where
  c : Continuous f
  b : ∃ C, ∀ x, |f x| ≤ C
lemma Bd.const (c : ℝ) : Bd fun _ : X => c := ⟨continuous_const, |c|, fun _ => le_rfl⟩
lemma Bd.add (a : Bd f) (b : Bd g) : Bd fun x => f x + g x := …  -- left out, as it's much like another proof
lemma Bd.mul (a : Bd f) (b : Bd g) : Bd fun x => f x * g x := …  -- left out, as it's much like another proof
lemma Bd.sum {ι} {s : Finset ι} {f : ι → X → ℝ} (h : ∀ i, Bd (f i)) : Bd fun x => ∑ i ∈ s, f i x := …  -- left out, as it's much like another proof
lemma Bd.prod {ι} {s : Finset ι} {f : ι → X → ℝ} (h : ∀ i, Bd (f i)) : Bd fun x => ∏ i ∈ s, f i x := …  -- left out, as it's much like another proof
lemma Bd.comp {Y} [TopologicalSpace Y] {u : Y → X} (a : Bd f) (h : Continuous u) : Bd fun y => f (u y) :=
  ⟨a.c.comp h, a.b.imp fun _ k _ => k _⟩
variable [MeasureSpace X]
structure Ni (f : X → ℝ) : Prop where
  bd : Bd f
  i : Integrable f
lemma Ni.add (a : Ni f) (b : Ni g) : Ni fun x => f x + g x := ⟨a.bd.add b.bd, a.i.add b.i⟩
lemma Ni.cm (a : Ni f) (c : ℝ) : Ni fun x => c * f x := ⟨(Bd.const c).mul a.bd, a.i.const_mul c⟩
lemma Ni.dc (a : Ni f) (c : ℝ) : Ni fun x => f x / c := by simpa [div_eq_inv_mul] using a.cm c⁻¹
lemma Ni.sub (a : Ni f) (b : Ni g) : Ni fun x => f x - g x := by simpa [sub_eq_add_neg] using a.add (b.cm (-1))
lemma Ni.sum {ι} {s : Finset ι} {f : ι → X → ℝ} (h : ∀ i, Ni (f i)) : Ni fun x => ∑ i ∈ s, f i x :=
  ⟨Bd.sum fun i => (h i).bd, integrable_finset_sum _ fun i _ => (h i).i⟩
def ip (f g : X → ℝ) : ℝ := ∫ x, f x * g x
omit [TopologicalSpace X] in
lemma ip_comm (f g : X → ℝ) : ip f g = ip g f := by simp only [ip, mul_comm]
variable [OpensMeasurableSpace X]
lemma Bd.int (a : Bd f) (b : Integrable g) : Integrable fun x => f x * g x := by
  obtain ⟨a, C, h⟩ := a
  --> a : Continuous f;  C : ℝ;  h : ∀ (x : X), |f x| ≤ C
  exact b.bdd_mul a.aestronglyMeasurable (ae_of_all _ h)
lemma Bd.ni (a : Bd f) (b : Ni g) : Ni fun x => f x * g x := ⟨a.mul b.bd, a.int b.i⟩
lemma Ni.mul (a : Ni f) (b : Ni g) : Ni fun x => f x * g x := a.bd.ni b
lemma Ni.sq (a : Ni f) : Ni fun x => f x ^ 2 := by simpa only [pow_two] using a.mul a
lemma Ni.cs [IsFiniteMeasureOnCompacts (volume : Measure X)] (a : Continuous f) (b : HasCompactSupport f) : Ni f :=
  ⟨⟨a, a.bounded_above_of_compact_support b⟩, a.integrable_of_hasCompactSupport b⟩
end
section
variable {X : Type*} [MeasurableSpace X] {μ : Measure X} {f g : X → ℝ} {a b : ℝ}
structure HI (μ : Measure X) (f : X → ℝ) (a : ℝ) : Prop where
  i : Integrable f μ
  e : ∫ x, f x ∂μ = a
lemma hi (h : Integrable f μ) : HI μ f (∫ x, f x ∂μ) := ⟨h, rfl⟩
lemma HI.add (h : HI μ f a) (k : HI μ g b) : HI μ (fun x => f x + g x) (a+b) := ⟨h.i.add k.i, by rw [integral_add h.i k.i, h.e, k.e]⟩
lemma HI.sub (h : HI μ f a) (k : HI μ g b) : HI μ (fun x => f x - g x) (a-b) := ⟨h.i.sub k.i, by rw [integral_sub h.i k.i, h.e, k.e]⟩
lemma HI.cm (h : HI μ f a) (c : ℝ) : HI μ (fun x => c * f x) (c*a) := ⟨h.i.const_mul c, by rw [integral_const_mul, h.e]⟩
lemma HI.sum {ι} (s : Finset ι) {f : ι → X → ℝ} {a : ι → ℝ} (h : ∀ i ∈ s, HI μ (f i) (a i)) : HI μ (fun x => ∑ i ∈ s, f i x) (∑ i ∈ s, a i) := …  -- left out, as it's much like another proof
lemma HI.ae (h : HI μ f a) (k : HI μ g b) (l : ∀ᵐ x ∂μ, f x ≤ g x) : a ≤ b := by rw [← h.e, ← k.e]; exact integral_mono_ae h.i k.i l
lemma HI.le (h : HI μ f a) (k : HI μ g b) (l : ∀ x, f x ≤ g x) : a ≤ b := h.ae k (ae_of_all _ l)
lemma HI.cg (h : HI μ f a) (l : ∀ x, g x = f x) (e : b = a) : HI μ g b := by rwa [funext l, e]
lemma HI.eq (h : HI μ f a) (l : ∀ x, g x = f x) (e : b = a) : ∫ x, g x ∂μ = b := (h.cg l e).e
end
def lc {X} (n : ℕ) (c : ℕ → ℝ) (f : ℕ → X → ℝ) (x : X) : ℝ := ∑ i ∈ range n, c i * f i x
def bf (n : ℕ) (m : ℕ → ℕ → ℝ) (x y : ℕ → ℝ) : ℝ := ∑ i ∈ range n, ∑ j ∈ range n, x i * m i j * y j
section
variable {X : Type*} [TopologicalSpace X] [MeasureSpace X] [OpensMeasurableSpace X] {f g : ℕ → X → ℝ} {u v : X → ℝ}
lemma Ni.h (a : Ni u) : HI volume u (∫ x, u x) := hi a.i
lemma Ni.p (a : Ni u) (b : Ni v) : HI volume (fun x => u x * v x) (ip u v) := (a.mul b).h
lemma Ni.lc (h : ∀ i, Ni (f i)) (n c) : Ni (lc n c f) := Ni.sum fun i => (h i).cm _
lemma ip_lc (h : ∀ i, Ni (f i)) (k : Ni u) (n c) : ip (lc n c f) u = ∑ i ∈ range n, c i * ip (f i) u :=
  (HI.sum (range n) fun i _ => ((h i).p k).cm (c i)).eq (by simp [lc, sum_mul, mul_assoc]) rfl
lemma ip_ll (h : ∀ i, Ni (f i)) (k : ∀ i, Ni (g i)) (n c d) : ip (lc n c f) (lc n d g) = bf n (fun i j => ip (f i) (g j)) c d := by
  rw [ip_lc h (Ni.lc k _ _)]; refine sum_congr rfl fun i _ => ?_
  --> i : ℕ;  x✝ : i ∈ range n
  --> ⊢ c i * ip (f i) (lc n d g) = ∑ j ∈ range n, c i * (fun i j => ip (f i) (g j)) i j * d j
  rw [ip_comm, ip_lc k (h i), mul_sum]; /-> ⊢ ∑ i_1 ∈ range n, c i * (d i_1 * ip (g i_1) (f i)) = ∑ j ∈ range n, c i * (fun i j => ip (f i) (g j)) i j * d j -/ exact sum_congr rfl fun j _ => by rw [ip_comm]; /-> j : ℕ;  x✝ : j ∈ range n  ⊢ c i * (d j * ip (f i) (g j)) = c i * (fun i j => ip (f i) (g j)) i j * d j -/ ring
end
section
variable {X : Type*} [NormedAddCommGroup X] [NormedSpace ℝ X] {f g : X → ℝ}
def Dv (v : X) (f : X → ℝ) (x : X) : ℝ := fderiv ℝ f x v
lemma Dv_line (h : Differentiable ℝ f) (v x : X) : HasDerivAt (fun t : ℝ => f (x + t • v)) (Dv v f x) 0 := (h x).hasFDerivAt.hasLineDerivAt v
lemma Dv_sum {ι} (s : Finset ι) (c : ι → ℝ) {f : ι → X → ℝ} (h : ∀ i, Differentiable ℝ (f i)) (v) :
    Dv v (fun x => ∑ i ∈ s, c i * f i x) = fun x => ∑ i ∈ s, c i * Dv v (f i) x :=
  funext fun x => (Dv_line (by fun_prop) v x).unique (HasDerivAt.fun_sum fun i _ => (Dv_line (h i) v x).const_mul _)
lemma Dv_sub (h : Differentiable ℝ f) (k : Differentiable ℝ g) (v) : Dv v (fun x => f x - g x) = fun x => Dv v f x - Dv v g x :=
  funext fun x => (Dv_line (by fun_prop) v x).unique ((Dv_line h v x).sub (Dv_line k v x))
lemma Dv_upd {n} {f : (Fin n → X) → ℝ} (h : Differentiable ℝ f) (x i v y) :
    Dv v (fun y => f (Function.update x i y)) y = Dv (Pi.single i v) f (Function.update x i y) := by
  have := ((h _).hasFDerivAt.comp y (hasFDerivAt_update (𝕜 := ℝ) x (i := i) y)).fderiv
  --> this : fderiv ℝ (f ∘ Function.update x i) y = fderiv ℝ f (Function.update x i y) ∘SL ContinuousLinearMap.pi (Pi.single i (ContinuousLinearMap.id ℝ X))
  unfold Dv; erw [this]; simp only [ContinuousLinearMap.comp_apply]; congr 1
  --> ⊢ (ContinuousLinearMap.pi (Pi.single i (ContinuousLinearMap.id ℝ X))) v = Pi.single i v
  ext j; by_cases e : j = i
  --> j : Fin n;  e : j = i
  --> ⊢ (ContinuousLinearMap.pi (Pi.single i (ContinuousLinearMap.id ℝ X))) v j = Pi.single i v j
  · subst e; /-> this : fderiv ℝ (f ∘ Function.update x j) y = fderiv ℝ f (Function.update x j y) ∘SL ContinuousLinearMap.pi (Pi.single j (ContinuousLinearMap.id ℝ X))  ⊢ (ContinuousLinearMap.pi (Pi.single j (ContinuousLinearMap.id ℝ X))) v j = Pi.single j v j -/ simp
  --> j : Fin n;  e : ¬j = i
  --> ⊢ (ContinuousLinearMap.pi (Pi.single i (ContinuousLinearMap.id ℝ X))) v j = Pi.single i v j
  · simp [e]
lemma Dv_prod {n} {f : Fin n → X → ℝ} (h : ∀ i, Differentiable ℝ (f i)) (i v) :
    Dv (Pi.single i v) (fun x : Fin n → X => ∏ j, f j (x j)) = fun x => ∏ j, (if j = i then Dv v (f j) else f j) (x j) := by
  ext x
  --> x : Fin n → X
  --> ⊢ Dv (Pi.single i v) (fun x => ∏ j, f j (x j)) x = ∏ j, (if j = i then Dv v (f j) else f j) (x j)
  have := Dv_upd (f := fun x : Fin n → X => ∏ j, f j (x j)) (by fun_prop) x i v (x i)
  --> this : Dv v (fun y => ∏ j, f j (Function.update x i y j)) (x i) = Dv (Pi.single i v) (fun x => ∏ j, f j (x j)) (Function.update x i (x i))
  rw [Function.update_eq_self] at this
  --> this : Dv v (fun y => ∏ j, f j (Function.update x i y j)) (x i) = Dv (Pi.single i v) (fun x => ∏ j, f j (x j)) x
  rw [← this]; simp only [← mul_prod_erase univ _ (mem_univ i), Function.update_self, if_true]
  --> ⊢ Dv v (fun y => f i y * ∏ j ∈ univ.erase i, f j (Function.update x i y j)) (x i) = Dv v (f i) (x i) * ∏ j ∈ univ.erase i, …
  have e y : ∏ j ∈ univ.erase i, f j (Function.update x i y j) = ∏ j ∈ univ.erase i, (if j = i then Dv v (f j) else f j) (x j) :=
    prod_congr rfl fun j hj => by simp [ne_of_mem_erase hj]
  simp only [e]
  --> ⊢ Dv v (fun y => f i y * …) (x i) = Dv v (f i) (x i) * ∏ j ∈ univ.erase i, (if j = i then Dv v (f j) else f j) (x j)
  exact (Dv_line ((h i).mul_const _) v _).unique ((Dv_line (h i) v _).mul_const _)
variable [MeasureSpace X]
structure Sm {ι} (v : ι → X) (f : X → ℝ) : Prop where
  d : Differentiable ℝ f
  n : Ni f
  p : ∀ k, Ni (Dv (v k) f)
lemma Sm.sub {ι} {v : ι → X} (a : Sm v f) (b : Sm v g) : Sm v fun x => f x - g x :=
  ⟨a.d.sub b.d, a.n.sub b.n, fun k => by rw [Dv_sub a.d b.d]; /-> ⊢ Ni fun x => Dv (v k) f x - Dv (v k) g x -/ exact (a.p k).sub (b.p k)⟩
lemma Sm.sum {ι κ} {v : κ → X} (s : Finset ι) (c : ι → ℝ) {f : ι → X → ℝ} (h : ∀ i, Sm v (f i)) : Sm v fun x => ∑ i ∈ s, c i * f i x := by
  have d i := (h i).d
  --> d : ∀ (i : ι), Differentiable ℝ (f i)
  exact ⟨by fun_prop, Ni.sum fun i => (h i).n.cm _, fun k => by rw [Dv_sum _ _ d]; /-> k : κ  ⊢ Ni fun x => ∑ i ∈ s, c i * Dv (v k) (f i) x -/ exact Ni.sum fun i => ((h i).p k).cm _⟩
variable [BorelSpace X] [FiniteDimensional ℝ X] [(volume : Measure X).IsAddHaarMeasure]
lemma Sm.cs {ι} (v : ι → X) (a : ContDiff ℝ (⊤ : ℕ∞) f) (b : HasCompactSupport f) : Sm v f :=
  ⟨a.differentiable (by simp), Ni.cs a.continuous b, fun k => Ni.cs ((a.continuous_fderiv (by simp)).clm_apply continuous_const) (b.fderiv_apply ℝ _)⟩
lemma ibp {f' g' : X → ℝ} (v : X) (a : Bd f) (a' : Bd f') (b : Ni g) (b' : Ni g')
    (h : ∀ x, HasDerivAt (fun t : ℝ => f (x + t • v)) (f' x) 0) (k : ∀ x, HasDerivAt (fun t : ℝ => g (x + t • v)) (g' x) 0) :
    ∫ x, f x * g' x = - ∫ x, f' x * g x :=
  integral_bilinear_hasLineDerivAt_right_eq_neg_left_of_integrable (B := ContinuousLinearMap.mul ℝ ℝ) (v := v)
    (a'.ni b).i (a.ni b').i (a.ni b).i (fun x _ => h x) (fun x _ => k x)
lemma hardy0 {v : Fin 3 → X} (a : Sm v f) (l : Fin 3 → X → ℝ) (lc : ∀ k, Continuous (l k))
    (hl : ∀ j k x (t : ℝ), l j (x + t • v k) = l j x + if j = k then t else 0) {s : ℝ} (hs : 0 < s) :
    Integrable (fun x => (∑ k, l k x^2 + s)⁻¹ * f x^2) ∧ ∫ x, (∑ k, l k x^2 + s)⁻¹ * f x^2 ≤ 4 * ∑ k, ∫ x, Dv (v k) f x^2 := by
  let u x := (∑ k, l k x^2 + s)⁻¹
  have up x : 0 < u x := by positivity
  have u1 x : u x * (∑ k, l k x^2 + s) = 1 := inv_mul_cancel₀ (by positivity)
  have ub x : u x ≤ s⁻¹ := inv_anti₀ hs (le_add_of_nonneg_left (by positivity))
  have bu : Bd u := ⟨Continuous.inv₀ (by fun_prop) fun x => by positivity, s⁻¹, fun x => by rw [abs_of_pos (up x)]; /-> x : X  ⊢ u x ≤ s⁻¹ -/ exact ub x⟩
  have bF k : Bd fun x => l k x * u x := ⟨(lc k).mul bu.c, 1 + s⁻¹, fun x => by
    --> k : Fin 3;  x : X  ⊢ |l k x * u x| ≤ 1 + s⁻¹
    have : l k x^2 ≤ ∑ k, l k x^2 := single_le_sum (f := fun k => l k x^2) (fun _ _ => sq_nonneg _) (mem_univ k)
    have : |l k x| ≤ ∑ k, l k x^2 + s + 1 := by rw [abs_le]; /-> ⊢ -(∑ k, l k x ^ 2 + s + 1) ≤ l k x ∧ l k x ≤ ∑ k, l k x ^ 2 + s + 1 -/ constructor <;> nlinarith
    rw [abs_mul, abs_of_pos (up x)]; /-> ⊢ |l k x| * u x ≤ 1 + s⁻¹ -/ nlinarith [u1 x, ub x, up x]⟩
  have bG k := bu.add ((Bd.const (-2)).mul ((bF k).mul (bF k)))
  --> bG : ∀ (k : Fin 3), Bd fun x => u x + -2 * (l k x * u x * (l k x * u x))
  have nd k := (a.n.mul (a.p k)).cm 2
  --> nd : ∀ (k : Fin 3), Ni fun x => 2 * (f x * Dv (v k) f x)
  have I k := ibp (v k) (bF k) (bG k) a.n.sq (nd k) (fun x => by
    --> k : Fin 3;  x : X
    --> ⊢ HasDerivAt (fun t => l k (x + t • v k) * u (x + t • v k)) (u x + -2 * (l k x * u x * (l k x * u x))) 0
    have d j : HasDerivAt (fun t : ℝ => l j (x + t • v k)) (if j = k then 1 else 0) 0 := by
      simp only [hl]; split_ifs
      --> h✝ : j = k  ⊢ HasDerivAt (fun t => l j x + t) 1 0
      exacts [(hasDerivAt_id _).const_add _, hasDerivAt_const _ _]
    refine ((d k).fun_mul (((HasDerivAt.fun_sum (u := univ) fun j _ => (d j).fun_pow 2).add_const s).fun_inv (by positivity))).congr_deriv ?_
    --> ⊢ (if k = k then 1 else 0) * (∑ i, l i (x + 0 • v k) ^ 2 + s)⁻¹ + l k (x + 0 • v k) * ((-∑ i, ↑2 * l i (x + 0 • v k) ^ (2 - 1) * if i = k then 1 else 0) / (∑ i, l i (x + 0 • v k) ^ 2 + s) ^ 2) = u x + -2 * (l k x * u x * (l k x * u x))
    simp [u]; field_simp) (fun x => ((Dv_line a.d (v k) x).fun_pow 2).congr_deriv (by simp; /-> k : Fin 3;  x : X  ⊢ 2 * f x * Dv (v k) f x = 2 * (f x * Dv (v k) f x) -/ ring))
  --> I : ∀ (k : Fin 3), ∫ (x : X), l k x * u x * (2 * (f x * Dv (v k) f x)) = -∫ (x : X), (u x + -2 * (l k x * u x * (l k x * u x))) * f x ^ 2
  refine ⟨(bu.ni a.n.sq).i, ?_⟩
  --> ⊢ ∫ (x : X), (∑ k, l k x ^ 2 + s)⁻¹ * f x ^ 2 ≤ 4 * ∑ k, ∫ (x : X), Dv (v k) f x ^ 2
  have := (bu.ni a.n.sq).h.le (((HI.sum univ fun k _ => (a.p k).sq.h).cm 4).add
    ((HI.sum univ fun k _ => ((bF k).ni (nd k)).h.add ((bG k).ni a.n.sq).h).cm 2)) (fun x => by
      --> x : X
      --> ⊢ u x * f x ^ 2 ≤ 4 * ∑ i, Dv (v i) f x ^ 2 + 2 * ∑ i, (l i x * u x * (2 * (f x * Dv (v i) f x)) + (u x + -2 * (l i x * u x * (l i x * u x))) * f x ^ 2)
      have h1 := congrArg (· * (u x * f x^2)) (u1 x)
      --> h1 : u x * (∑ k, l k x ^ 2 + s) * (u x * f x ^ 2) = 1 * (u x * f x ^ 2)
      have h2 k := sq_nonneg (2 * Dv (v k) f x + l k x * u x * f x)
      --> h2 : ∀ (k : Fin 3), 0 ≤ (2 * Dv (v k) f x + l k x * u x * f x) ^ 2
      have h3 : 0 ≤ s * (u x * f x)^2 := by positivity
      simp only [Fin.sum_univ_three] at h1 ⊢
      --> h1 : u x * (l 0 x ^ 2 + l 1 x ^ 2 + l 2 x ^ 2 + s) * (u x * f x ^ 2) = 1 * (u x * f x ^ 2)
      --> ⊢ u x * f x ^ 2 ≤ 4 * (Dv (v 0) f x ^ 2 + Dv (v 1) f x ^ 2 + Dv (v 2) f x ^ 2) + 2 * (l 0 x * u x * (2 * (f x * Dv (v 0) f x)) + (u x + -2 * (l 0 x * u x * (l 0 x * u x))) * f x ^ 2 + (l 1 x * u x * (2 * (f x * Dv (v 1) f x)) + (u x + -2 * (l 1 x * u x * (l 1 x * u x))) * f x ^ 2) + (l 2 x * u x * (2 * (f x * Dv (v 2) f x)) + (u x + -2 * (l 2 x * u x * (l 2 x * u x))) * f x ^ 2))
      linarith [h2 0, h2 1, h2 2])
  --> this : ∫ (x : X), u x * f x ^ 2 ≤ (4 * ∑ i, ∫ (x : X), Dv (v i) f x ^ 2) + 2 * ∑ i, ((∫ (x : X), l i x * u x * (2 * (f x * Dv (v i) f x))) + ∫ (x : X), (u x + -2 * (l i x * u x * (l i x * u x))) * f x ^ 2)
  simpa only [I, neg_add_cancel, sum_const_zero, mul_zero, add_zero] using this
lemma hardy {v : Fin 3 → X} (a : Sm v f) (l : Fin 3 → X → ℝ) (lc : ∀ k, Continuous (l k))
    (hl : ∀ j k x (t : ℝ), l j (x + t • v k) = l j x + if j = k then t else 0) (hp : ∀ᵐ x, 0 < ∑ k, l k x^2) :
    Integrable (fun x => (∑ k, l k x^2)⁻¹ * f x^2) ∧ ∫ x, (∑ k, l k x^2)⁻¹ * f x^2 ≤ 4 * ∑ k, ∫ x, Dv (v k) f x^2 := by
  have H (n : ℕ) := hardy0 a l lc hl (s := 1/(n+1)) (by positivity)
  --> H : ∀ (n : ℕ), Integrable (fun x => (∑ k, l k x ^ 2 + 1 / (↑n + 1))⁻¹ * f x ^ 2) volume ∧ ∫ (x : X), (∑ k, l k x ^ 2 + 1 / (↑n + 1))⁻¹ * f x ^ 2 ≤ 4 * ∑ k, ∫ (x : X), Dv (v k) f x ^ 2
  have fc := a.n.bd.c
  --> fc : Continuous f
  have m : Measurable fun x => (∑ k, l k x^2)⁻¹ * f x^2 := by fun_prop
  have nn : 0 ≤ᵐ[volume] fun x => (∑ k, l k x^2)⁻¹ * f x^2 := ae_of_all _ fun x => by simp only [Pi.zero_apply]; /-> x : X  ⊢ 0 ≤ (∑ k, l k x ^ 2)⁻¹ * f x ^ 2 -/ positivity
  have : ∫⁻ x, ENNReal.ofReal ((∑ k, l k x^2)⁻¹ * f x^2) ≤ ENNReal.ofReal (4 * ∑ k, ∫ x, Dv (v k) f x^2) := by
    refine le_of_tendsto' (lintegral_tendsto_of_tendsto_of_monotone (f := fun (n : ℕ) x => ENNReal.ofReal ((∑ k, l k x^2 + 1/(n+1))⁻¹ * f x^2))
      (fun n => (H n).1.aemeasurable.ennreal_ofReal) (ae_of_all _ fun x i j h => by dsimp only; gcongr) (hp.mono fun x h => ?_)) fun n => ?_
    --> x : X;  h : 0 < ∑ k, l k x ^ 2
    --> ⊢ Filter.Tendsto (fun n => ENNReal.ofReal ((∑ k, l k x ^ 2 + 1 / (↑n + 1))⁻¹ * f x ^ 2)) Filter.atTop (nhds (ENNReal.ofReal ((∑ k, l k x ^ 2)⁻¹ * f x ^ 2)))
    · refine ENNReal.tendsto_ofReal ((Filter.Tendsto.inv₀ ?_ h.ne').mul_const _)
      --> ⊢ Filter.Tendsto (fun n => ∑ k, l k x ^ 2 + 1 / (↑n + 1)) Filter.atTop (nhds (∑ k, l k x ^ 2))
      simpa using (tendsto_one_div_add_atTop_nhds_zero_nat (𝕜 := ℝ)).const_add (∑ k, l k x^2)
    --> n : ℕ  ⊢ ∫⁻ (x : X), ENNReal.ofReal ((∑ k, l k x ^ 2 + 1 / (↑n + 1))⁻¹ * f x ^ 2) ≤ …
    · rw [← ofReal_integral_eq_lintegral_ofReal (H n).1 (ae_of_all _ fun x => by simp only [Pi.zero_apply]; /-> x : X  ⊢ 0 ≤ (∑ k, l k x ^ 2 + 1 / (↑n + 1))⁻¹ * f x ^ 2 -/ positivity)]
      --> ⊢ ENNReal.ofReal (∫ (x : X), (∑ k, l k x ^ 2 + 1 / (↑n + 1))⁻¹ * f x ^ 2) ≤ …
      exact ENNReal.ofReal_le_ofReal (H n).2
  refine ⟨⟨m.aestronglyMeasurable, (hasFiniteIntegral_iff_ofReal nn).2 (this.trans_lt ENNReal.ofReal_lt_top)⟩, ?_⟩
  --> ⊢ ∫ (x : X), (∑ k, l k x ^ 2)⁻¹ * f x ^ 2 ≤ 4 * ∑ k, ∫ (x : X), Dv (v k) f x ^ 2
  rw [integral_eq_lintegral_of_nonneg_ae nn m.aestronglyMeasurable]
  --> ⊢ (∫⁻ (a : X), ENNReal.ofReal ((∑ k, l k a ^ 2)⁻¹ * f a ^ 2)).toReal ≤ 4 * ∑ k, ∫ (x : X), Dv (v k) f x ^ 2
  exact ENNReal.toReal_le_of_le_ofReal (by positivity) this
lemma coul_int {r : X → ℝ} (a : Ni f) (c : Continuous r) (p : ∀ x, 0 ≤ r x) (h : Integrable fun x => (r x)⁻¹ * f x^2) :
    Integrable fun x => (√(r x))⁻¹ * f x^2 := by
  have fc := a.bd.c
  --> fc : Continuous f
  refine (h.add a.sq.i).mono' (Measurable.aestronglyMeasurable (by fun_prop)) (ae_of_all _ fun x => ?_)
  --> x : X  ⊢ ‖(√(r x))⁻¹ * f x ^ 2‖ ≤ ((fun x => (r x)⁻¹ * f x ^ 2) + fun x => f x ^ 2) x
  rw [Real.norm_of_nonneg (by positivity)]
  --> ⊢ (√(r x))⁻¹ * f x ^ 2 ≤ ((fun x => (r x)⁻¹ * f x ^ 2) + fun x => f x ^ 2) x
  have : (√(r x))⁻¹^2 = (r x)⁻¹ := by rw [inv_pow, Real.sq_sqrt (p x)]
  have : (√(r x))⁻¹ ≤ (r x)⁻¹ + 1 := by nlinarith [sq_nonneg ((√(r x))⁻¹ - 1/2)]
  simp only [Pi.add_apply]; /-> ⊢ (√(r x))⁻¹ * f x ^ 2 ≤ (r x)⁻¹ * f x ^ 2 + f x ^ 2 -/ nlinarith [sq_nonneg (f x)]
end
section
variable {X Y : Type*} [MeasureSpace X] [MeasureSpace Y] [SigmaFinite (volume : Measure X)] [SigmaFinite (volume : Measure Y)]
def Slice (up : X → Y → X) (pr : X → Y) : Prop :=
  MeasurePreserving (fun z : X × Y => (up z.1 z.2, pr z.1)) (volume.prod volume) (volume.prod volume)
lemma Slice.go {up : X → Y → X} {pr} (s : Slice up pr) {F : X → ℝ} {w : Y → ℝ} {c} (h : Integrable F) (k : HI volume w c) :
    HI volume (fun x => (∫ y, F (up x y)) * w (pr x)) ((∫ x, F x) * c) ∧ ∀ᵐ x, Integrable fun y => F (up x y) * w (pr x) := by
  have i := h.mul_prod k.i
  --> i : Integrable (fun z => F z.1 * w z.2) (volume.prod volume)
  have j : Integrable (fun z : X × Y => F (up z.1 z.2) * w (pr z.1)) (volume.prod volume) := MeasurePreserving.integrable_comp_of_integrable s i
  refine ⟨⟨by simpa only [integral_mul_const] using j.integral_prod_left, ?_⟩, j.prod_right_ae⟩
  --> ⊢ ∫ (x : X), (∫ (y : Y), F (up x y)) * w (pr x) = (∫ (x : X), F x) * c
  have := integral_map (MeasurePreserving.aemeasurable s) (f := fun z : X × Y => F z.1 * w z.2) (by rw [MeasurePreserving.map_eq s]; /-> ⊢ AEStronglyMeasurable (fun z => F z.1 * w z.2) (volume.prod volume) -/ exact i.1)
  --> this : ∫ (y : X × Y), F y.1 * w y.2 ∂Measure.map (fun z => (up z.1 z.2, pr z.1)) (volume.prod volume) = ∫ (x : X × Y), F (up x.1 x.2, pr x.1).1 * w (up x.1 x.2, pr x.1).2 ∂volume.prod volume
  rw [MeasurePreserving.map_eq s, integral_prod_mul, k.e, integral_prod _ j] at this
  --> this : (∫ (x : X), F x) * c = ∫ (x : X) (y : Y), F (up (x, y).1 (x, y).2) * w (pr (x, y).1)
  simpa only [integral_mul_const] using this.symm
lemma Slice.le {up : X → Y → X} {pr} (s : Slice up pr) {F G : X → ℝ} {w : Y → ℝ} {a} (h : Integrable F) (k : HI volume w 1) (p : ∀ y, 0 ≤ w y)
    (g : HI volume (fun x => G x * w (pr x)) a) (l : ∀ x, Integrable (fun y => F (up x y)) → G x ≤ ∫ y, F (up x y)) : a ≤ ∫ x, F x := by
  obtain ⟨A, B⟩ := s.go h k
  --> A : HI volume (fun x => (∫ (y : Y), F (up x y)) * w (pr x)) ((∫ (x : X), F x) * 1)
  --> B : ∀ᵐ (x : X), Integrable (fun y => F (up x y) * w (pr x)) volume
  rw [mul_one] at A
  --> A : HI volume (fun x => (∫ (y : Y), F (up x y)) * w (pr x)) (∫ (x : X), F x)
  refine g.ae A (B.mono fun x hx => ?_)
  --> x : X;  hx : Integrable (fun y => F (up x y) * w (pr x)) volume
  --> ⊢ G x * w (pr x) ≤ (∫ (y : Y), F (up x y)) * w (pr x)
  by_cases e : w (pr x) = 0
  --> e : w (pr x) = 0
  · simp [e]
  --> e : ¬w (pr x) = 0
  · exact mul_le_mul_of_nonneg_right (l x (by simpa [e] using hx.div_const (w (pr x)))) (p _)
lemma sliceG {ι κ : Type} [Fintype ι] [Fintype κ] (e : (κ → X) ≃ᵐ Y) (he : MeasurePreserving e) (σ : Equiv.Perm (ι ⊕ κ)) :
    MeasurePreserving (fun z : (ι → X) × Y => (fun i => Sum.elim z.1 (e.symm z.2) (σ (.inl i)), e (fun k => Sum.elim z.1 (e.symm z.2) (σ (.inr k))))) (volume.prod volume) (volume.prod volume) := by
  have a := volume_measurePreserving_sumPiEquivProdPi (fun _ : ι ⊕ κ => X)
  --> a : MeasurePreserving (⇑(MeasurableEquiv.sumPiEquivProdPi fun x => X)) volume volume
  have b := (volume_measurePreserving_piCongrLeft (fun _ : ι ⊕ κ => X) σ).symm
  --> b : MeasurePreserving (⇑(MeasurableEquiv.piCongrLeft (fun x => X) σ).symm) volume volume
  have i := MeasurePreserving.id (volume : Measure (ι → X))
  --> i : MeasurePreserving id volume volume
  exact (i.prod he).comp (a.comp (b.comp (a.symm.comp (i.prod he.symm))))
lemma slice1 {n} (i : Fin n) : Slice (fun (x : Fin n → X) y => Function.update x i y) (fun x => x i) := by
  have := sliceG (MeasurableEquiv.funUnique Unit X) (volume_preserving_funUnique _ _) (Equiv.swap (.inl i) (.inr ()))
  --> this : MeasurePreserving (fun z => (fun i_1 => Sum.elim z.1 ((MeasurableEquiv.funUnique Unit X).symm z.2) ((Equiv.swap (Sum.inl i) (Sum.inr ())) (Sum.inl i_1)), (MeasurableEquiv.funUnique Unit X) fun k => Sum.elim z.1 ((MeasurableEquiv.funUnique Unit X).symm z.2) ((Equiv.swap (Sum.inl i) (Sum.inr ())) (Sum.inr k)))) (volume.prod volume) (volume.prod volume)
  unfold Slice; convert this using 2 with z
  --> z : (Fin n → X) × X
  --> ⊢ ((fun x y => Function.update x i y) z.1 z.2, (fun x => x i) z.1) = (fun i_1 => Sum.elim z.1 ((MeasurableEquiv.funUnique Unit X).symm z.2) ((Equiv.swap (Sum.inl i) (Sum.inr ())) (Sum.inl i_1)), (MeasurableEquiv.funUnique Unit X) fun k => Sum.elim z.1 ((MeasurableEquiv.funUnique Unit X).symm z.2) ((Equiv.swap (Sum.inl i) (Sum.inr ())) (Sum.inr k)))
  refine Prod.ext (funext fun j => ?_) (by simp)
  --> j : Fin n  ⊢ ….1 j = ….1 j
  by_cases h : j = i <;> simp [h, Equiv.swap_apply_def]
lemma slice2 {n} {i j : Fin n} (h : i ≠ j) : Slice (fun (x : Fin n → X) (y : X × X) => Function.update (Function.update x i y.1) j y.2) (fun x => (x i, x j)) := by
  have := sliceG (MeasurableEquiv.finTwoArrow (α := X)) (volume_preserving_finTwoArrow _) (Equiv.swap (.inl i) (.inr 0) * Equiv.swap (.inl j) (.inr 1))
  --> this : MeasurePreserving (fun z => (fun i_1 => Sum.elim z.1 (MeasurableEquiv.finTwoArrow.symm z.2) ((Equiv.swap (Sum.inl i) (Sum.inr 0) * Equiv.swap (Sum.inl j) (Sum.inr 1)) (Sum.inl i_1)), MeasurableEquiv.finTwoArrow fun k => Sum.elim z.1 (MeasurableEquiv.finTwoArrow.symm z.2) ((Equiv.swap (Sum.inl i) (Sum.inr 0) * Equiv.swap (Sum.inl j) (Sum.inr 1)) (Sum.inr k)))) (volume.prod volume) (volume.prod volume)
  unfold Slice; convert this using 2 with z
  --> z : (Fin n → X) × X × X
  --> ⊢ (… z.1 z.2, (fun x => (x i, x j)) z.1) = (fun i_1 => Sum.elim z.1 (MeasurableEquiv.finTwoArrow.symm z.2) ((Equiv.swap (Sum.inl i) (Sum.inr 0) * Equiv.swap (Sum.inl j) (Sum.inr 1)) (Sum.inl i_1)), MeasurableEquiv.finTwoArrow fun k => Sum.elim z.1 (MeasurableEquiv.finTwoArrow.symm z.2) ((Equiv.swap (Sum.inl i) (Sum.inr 0) * Equiv.swap (Sum.inl j) (Sum.inr 1)) (Sum.inr k)))
  refine Prod.ext (funext fun k => ?_) (by simp [Equiv.swap_apply_def, h, h.symm])
  --> k : Fin n  ⊢ ….1 k = ….1 k
  by_cases a : k = i <;> by_cases b : k = j <;> simp [a, b, h, h.symm, Equiv.swap_apply_def]
end
lemma r2_pos {x y : E3} (h : x 0 ≠ y 0) : 0 < r2 x y := by
  have := sub_ne_zero.2 h
  --> this : x 0 - y 0 ≠ 0
  rw [r2, Fin.sum_univ_three]; /-> ⊢ 0 < (x 0 - y 0) ^ 2 + (x 1 - y 1) ^ 2 + (x 2 - y 2) ^ 2 -/ positivity
lemma ae_r2 (y : E3) : ∀ᵐ x, 0 < r2 x y := (Measure.ae_eval_ne (fun _ : Fin 3 => (volume : Measure ℝ)) 0 (y 0)).mono fun _ => r2_pos
def ax (k : Fin 3) : E3 := Pi.single k 1
def Tk (f : E3 → ℝ) : ℝ := (∑ k, ∫ x, Dv (ax k) f x^2) / 2
lemma hardy1 {f} (a : Sm ax f) (y : E3) : Integrable (fun x => (r2 x y)⁻¹ * f x^2) ∧ ∫ x, (r2 x y)⁻¹ * f x^2 ≤ 8 * Tk f := by
  have := hardy a (fun k x => x k - y k) (by fun_prop) (by intro j k x t; simp [ax, Pi.single_apply]; ring) (ae_r2 y)
  --> this : Integrable (fun x => (∑ k, (x k - y k) ^ 2)⁻¹ * f x ^ 2) volume ∧ ∫ (x : E3), (∑ k, (x k - y k) ^ 2)⁻¹ * f x ^ 2 ≤ 4 * ∑ k, ∫ (x : E3), Dv (ax k) f x ^ 2
  exact ⟨this.1, this.2.trans (by unfold Tk; /-> ⊢ 4 * ∑ k, ∫ (x : E3), Dv (ax k) f x ^ 2 ≤ 8 * ((∑ k, ∫ (x : E3), Dv (ax k) f x ^ 2) / 2) -/ linarith)⟩
lemma Ni.pi {X} [TopologicalSpace X] [MeasureSpace X] [SigmaFinite (volume : Measure X)] {n} {f : Fin n → X → ℝ} (h : ∀ i, Ni (f i)) :
    Ni fun x : Fin n → X => ∏ i, f i (x i) :=
  ⟨Bd.prod fun i => (h i).bd.comp (continuous_apply i), Integrable.fintype_prod fun i => (h i).i⟩
lemma Ni.ten {f g : E3 → ℝ} (a : Ni f) (b : Ni g) : Ni fun z : E3 × E3 => f z.1 * g z.2 :=
  ⟨(a.bd.comp continuous_fst).mul (b.bd.comp continuous_snd), a.i.mul_prod b.i⟩
def eri (v : E3 × E3 → ℝ) (a b c d : E3 → ℝ) : ℝ := ∫ z, v z * ((a z.1 * b z.1) * (c z.2 * d z.2))
lemma eri_h {v a b c d} (hv : Bd v) (ha : Ni a) (hb : Ni b) (hc : Ni c) (hd : Ni d) :
    HI volume (fun z : E3 × E3 => v z * ((a z.1 * b z.1) * (c z.2 * d z.2))) (eri v a b c d) := (hv.ni ((ha.mul hb).ten (hc.mul hd))).h
lemma eri_l (v a b c d) : eri v a b c d = eri v b a c d := by unfold eri; congr 1; ext; /-> x✝ : E3 × E3  ⊢ v x✝ * (a x✝.1 * b x✝.1 * (c x✝.2 * d x✝.2)) = v x✝ * (b x✝.1 * a x✝.1 * (c x✝.2 * d x✝.2)) -/ ring
lemma eri_r (v a b c d) : eri v a b c d = eri v a b d c := by unfold eri; congr 1; ext; /-> x✝ : E3 × E3  ⊢ v x✝ * (a x✝.1 * b x✝.1 * (c x✝.2 * d x✝.2)) = v x✝ * (a x✝.1 * b x✝.1 * (d x✝.2 * c x✝.2)) -/ ring
lemma eri_s {v} (h : ∀ z, v (Prod.swap z) = v z) (a b c d) : eri v a b c d = eri v c d a b := by
  unfold eri; rw [Measure.volume_eq_prod, ← integral_prod_swap]; congr 1; ext z; rw [h]; simp only [Prod.fst_swap, Prod.snd_swap]; /-> z : E3 × E3  ⊢ v z * (a z.2 * b z.2 * (c z.1 * d z.1)) = v z * (c z.1 * d z.1 * (a z.2 * b z.2)) -/ ring
section Many
open Function
abbrev Cf := Fin 28 → E3
structure Orb where
  M : ℕ
  o : ℕ → E3 → ℝ
  n : ∀ p, Ni (o p)
  pos : 0 < M
  orth : ∀ p < M, ∀ q < M, ip (o p) (o q) = if p = q then 1 else 0
def Dom (f : Cf → ℝ) : Prop := Continuous f ∧ ∃ m : Fin 28 → E3 → ℝ, (∀ i, Ni (m i)) ∧ ∀ x, |f x| ≤ ∏ i, m i (x i)
variable {f g : Cf → ℝ} {a b c d : E3 → ℝ} {i j : Fin 28}
lemma Dom.ni (h : Dom f) : Ni f := by
  obtain ⟨c, m, n, h⟩ := h
  --> c : Continuous f;  m : Fin 28 → E3 → ℝ;  n : ∀ (i : Fin 28), Ni (m i)
  --> h : ∀ (x : Cf), |f x| ≤ ∏ i, m i (x i)
  have N := Ni.pi n
  --> N : Ni fun x => ∏ i, m i (x i)
  exact ⟨⟨c, N.bd.b.imp fun C k x => (h x).trans ((le_abs_self _).trans (k x))⟩, N.i.mono' c.aestronglyMeasurable (ae_of_all _ h)⟩
lemma Dom.cs (c : Continuous f) (s : HasCompactSupport f) : Dom f := by
  obtain ⟨C, h⟩ := c.bounded_above_of_compact_support s
  --> C : ℝ;  h : ∀ (x : Cf), ‖f x‖ ≤ C
  obtain ⟨R, p, k⟩ := s.isCompact.isBounded.exists_pos_norm_le
  --> R : ℝ;  p : R > 0;  k : ∀ x ∈ tsupport f, ‖x‖ ≤ R
  let b : ContDiffBump (0 : E3) := ⟨R, R+1, p, by linarith⟩
  refine ⟨c, fun _ y => max C 1 * b y, fun _ => (Ni.cs b.continuous b.hasCompactSupport).cm _, fun x => ?_⟩
  --> x : Cf  ⊢ |f x| ≤ ∏ i, (fun x y => max C 1 * ↑b y) i (x i)
  by_cases e : f x = 0
  --> e : f x = 0
  · rw [e, abs_zero]; /-> ⊢ 0 ≤ ∏ i, (fun x y => max C 1 * ↑b y) i (x i) -/ exact prod_nonneg fun i _ => mul_nonneg (by positivity) b.nonneg
  --> e : ¬f x = 0
  · have i : ∀ i, b (x i) = 1 := fun i => b.one_of_mem_closedBall (mem_closedBall_zero_iff.2 ((norm_le_pi_norm x i).trans (k x (subset_tsupport _ e))))
    simp only [i, mul_one, prod_const]
    --> ⊢ |f x| ≤ max C 1 ^ #univ
    exact (h x).trans ((le_max_left C 1).trans (le_self_pow₀ (le_max_right _ _) (by simp)))
lemma prod_upd (m : Fin 28 → E3 → ℝ) (x : Cf) (y) {s : Finset (Fin 28)} (h : i ∈ s) : ∏ k ∈ s, m k (update x i y k) = m i y * ∏ k ∈ s.erase i, m k (x k) := by
  rw [← mul_prod_erase s _ h, update_self]; congr 1
  --> ⊢ ∏ x_1 ∈ s.erase i, m x_1 (update x i y x_1) = ∏ k ∈ s.erase i, m k (x k)
  exact prod_congr rfl fun j hj => by simp [ne_of_mem_erase hj]
def eo (i : Fin 28) (a b : E3 → ℝ) (f : Cf → ℝ) (x : Cf) : ℝ := a (x i) * ∫ y, b y * f (update x i y)
def sw (i j : Fin 28) (f : Cf → ℝ) (x : Cf) : ℝ := f (x ∘ Equiv.swap i j)
lemma Dom.eo (h : Dom f) (ha : Ni a) (hb : Ni b) (i) : Dom (eo i a b f) := by
  obtain ⟨c, m, n, h⟩ := h
  --> c : Continuous f;  m : Fin 28 → E3 → ℝ;  n : ∀ (i : Fin 28), Ni (m i)
  --> h : ∀ (x : Cf), |f x| ≤ ∏ i, m i (x i)
  have ab {a : E3 → ℝ} (h : Ni a) : Ni fun x => |a x| := ⟨⟨h.bd.c.abs, by simpa using h.bd.b⟩, h.i.abs⟩
  have B (x : Cf) y : ‖b y * f (update x i y)‖ ≤ |b y| * m i y * ∏ k ∈ univ.erase i, m k (x k) := by
    rw [Real.norm_eq_abs, abs_mul, mul_assoc, ← prod_upd m x y (mem_univ i)]; gcongr; /-> ⊢ |f (update x i y)| ≤ ∏ k, m k (update x i y k) -/ exact h _
  have ca := ha.bd.c; have cb := hb.bd.c
  --> ca : Continuous a;  cb : Continuous b
  constructor
  --> ⊢ Continuous (_root_.eo i a b f)
  · obtain ⟨C, k⟩ := (Bd.prod (s := univ.erase i) fun k => (n k).bd.comp (continuous_apply (A := fun _ => E3) k)).b
    --> C : ℝ;  k : ∀ (x : Fin 28 → E3), |∏ i ∈ univ.erase i, m i (x i)| ≤ C
    refine Continuous.mul (by fun_prop) (continuous_of_dominated (bound := fun y => |(|b y| * m i y)| * C) (fun x => Continuous.aestronglyMeasurable (by fun_prop))
      (fun x => ae_of_all _ fun y => (B x y).trans ((le_abs_self _).trans ?_)) (((ab hb).mul (n i)).i.abs.mul_const _) (ae_of_all _ fun y => by fun_prop))
    --> x : Cf;  y : E3  ⊢ ||b y| * m i y * ∏ k ∈ univ.erase i, m k (x k)| ≤ ||b y| * m i y| * C
    rw [abs_mul]; /-> ⊢ ||b y| * m i y| * |∏ k ∈ univ.erase i, m k (x k)| ≤ ||b y| * m i y| * C -/ exact mul_le_mul_of_nonneg_left (k x) (abs_nonneg _)
  --> ⊢ ∃ m, (∀ (i : Fin 28), Ni (m i)) ∧ ∀ (x : Cf), |_root_.eo i a b f x| ≤ ∏ i, m i (x i)
  · refine ⟨fun k => if k = i then fun z => (∫ y, |b y| * m i y) * |a z| else m k, fun k => ?_, fun x => ?_⟩
    --> k : Fin 28  ⊢ Ni ((fun k => if k = i then fun z => (∫ (y : E3), |b y| * m i y) * |a z| else m k) k)
    · dsimp only; split_ifs; /-> h✝ : k = i  ⊢ Ni fun z => (∫ (y : E3), |b y| * m i y) * |a z| -/ exacts [(ab ha).cm _, n k]
    --> x : Cf
    --> ⊢ |_root_.eo i a b f x| ≤ ∏ i_1, (fun k => if k = i then fun z => (∫ (y : E3), |b y| * m i y) * |a z| else m k) i_1 (x i_1)
    · have := norm_integral_le_of_norm_le (((ab hb).mul (n i)).i.mul_const _) (ae_of_all _ (B x))
      --> this : ‖∫ (x_1 : E3), b x_1 * f (update x i x_1)‖ ≤ ∫ (x_1 : E3), |b x_1| * m i x_1 * ∏ k ∈ univ.erase i, m k (x k)
      rw [integral_mul_const, Real.norm_eq_abs] at this
      --> this : |∫ (x_1 : E3), b x_1 * f (update x i x_1)| ≤ (∫ (a : E3), |b a| * m i a) * ∏ k ∈ univ.erase i, m k (x k)
      rw [← mul_prod_erase _ _ (mem_univ i), prod_congr rfl (g := fun k => m k (x k)) fun j hj => by simp [ne_of_mem_erase hj]]
      --> ⊢ |_root_.eo i a b f x| ≤ … i (x i) * ∏ k ∈ univ.erase i, m k (x k)
      simp only [_root_.eo, abs_mul, if_true]; /-> ⊢ |a (x i)| * |∫ (y : E3), b y * f (update x i y)| ≤ (∫ (y : E3), |b y| * m i y) * |a (x i)| * ∏ k ∈ univ.erase i, m k (x k) -/ nlinarith [abs_nonneg (a (x i))]
lemma Dom.sw (h : Dom f) (i j) : Dom (sw i j f) := by
  obtain ⟨c, m, n, h⟩ := h
  --> c : Continuous f;  m : Fin 28 → E3 → ℝ;  n : ∀ (i : Fin 28), Ni (m i)
  --> h : ∀ (x : Cf), |f x| ≤ ∏ i, m i (x i)
  refine ⟨c.comp (continuous_pi fun _ => continuous_apply _), fun k => m (Equiv.swap i j k), fun _ => n _, fun x => (h _).trans_eq ?_⟩
  --> x : Cf
  --> ⊢ ∏ i_1, m i_1 ((x ∘ ⇑(Equiv.swap i j)) i_1) = ∏ i_1, (fun k => m ((Equiv.swap i j) k)) i_1 (x i_1)
  exact Fintype.prod_equiv (Equiv.swap i j) _ _ (by simp)
lemma Dom.two (h : Dom f) (e : i ≠ j) (x : Cf) : Integrable fun z : E3 × E3 => f (update (update x i z.1) j z.2) := by
  obtain ⟨c, m, n, h⟩ := h
  --> c : Continuous f;  m : Fin 28 → E3 → ℝ;  n : ∀ (i : Fin 28), Ni (m i)
  --> h : ∀ (x : Cf), |f x| ≤ ∏ i, m i (x i)
  refine (((n i).ten (n j)).i.mul_const (∏ k ∈ (univ.erase j).erase i, m k (x k))).mono' (Continuous.aestronglyMeasurable (by fun_prop)) (ae_of_all _ fun z => (h _).trans_eq ?_)
  --> z : E3 × E3
  --> ⊢ ∏ i_1, m i_1 (update (update x i z.1) j z.2 i_1) = m i z.1 * m j z.2 * ∏ k ∈ (univ.erase j).erase i, m k (x k)
  rw [prod_upd _ _ _ (mem_univ j), prod_upd _ _ _ (mem_erase.2 ⟨e, mem_univ i⟩)]; /-> ⊢ m j z.2 * (m i z.1 * …) = m i z.1 * m j z.2 * ∏ k ∈ (univ.erase j).erase i, m k (x k) -/ ring
lemma eo_adj (hf : Dom f) (hg : Dom g) (ha : Ni a) (hb : Ni b) (i) : ip (eo i a b f) g = ip f (eo i b a g) := by
  obtain ⟨w, hw⟩ : ∃ w : E3 → ℝ, HI volume w 1 := by
    let b : ContDiffBump (0 : E3) := default
    exact ⟨b.normed volume, b.integrable_normed, b.integral_normed⟩
  have K {f g a b} (hf : Dom f) (hg : Dom g) (ha : Ni a) (hb : Ni b) : ip (eo i a b f) g = ∫ x : Cf, (∫ y, b y * f (update x i y)) * (∫ y, a y * g (update x i y)) * w (x i) := by
    have := ((slice1 i).go ((hf.eo ha hb i).ni.mul hg.ni).i hw).1.e
    --> this : ∫ (x : Fin 28 → E3), (∫ (y : E3), eo i a b f (update x i y) * g (update x i y)) * w (x i) = (∫ (x : Fin 28 → E3), eo i a b f x * g x) * 1
    rw [mul_one] at this
    --> this : … = ∫ (x : Fin 28 → E3), eo i a b f x * g x
    rw [ip, ← this]; congr 1; ext x; congr 1
    --> x : Fin 28 → E3
    --> ⊢ ∫ (y : E3), eo i a b f (update x i y) * g (update x i y) = … * ∫ (y : E3), a y * g (update x i y)
    rw [← integral_const_mul]; congr 1; ext y; simp only [eo, update_self, update_idem]; /-> y : E3  ⊢ (a y * ∫ (y : E3), b y * f (update x i y)) * g (update x i y) = … * (a y * g (update x i y)) -/ ring
  rw [ip_comm f, K hf hg ha hb, K hg hf hb ha]; congr 1; ext; /-> x✝ : Cf  ⊢ ((∫ (y : E3), b y * f (update x✝ i y)) * ∫ (y : E3), a y * g (update x✝ i y)) * w (x✝ i) = ((∫ (y : E3), a y * g (update x✝ i y)) * ∫ (y : E3), b y * f (update x✝ i y)) * w (x✝ i) -/ ring
lemma eo_eo (i a b c d f g) : ip g (eo i a b (eo i c d f)) = ip b c * ip g (eo i a d f) := by
  rw [ip, ip.eq_1 g, ← integral_const_mul]; congr 1; ext x
  --> x : Cf  ⊢ g x * eo i a b (eo i c d f) x = ip b c * (g x * eo i a d f x)
  simp only [eo, update_self, update_idem, ← mul_assoc, integral_mul_const, ip]; /-> ⊢ (g x * a (x i) * ∫ (a : E3), b a * c a) * ∫ (y : E3), d y * f (update x i y) = (∫ (x : E3), b x * c x) * g x * a (x i) * ∫ (y : E3), d y * f (update x i y) -/ ring
def c2 (a b : E3 → ℝ) (F : E3 × E3 → ℝ) : ℝ := ∫ z : E3 × E3, a z.1 * b z.2 * F z
lemma eo_two (hf : Dom f) (e : i ≠ j) (hb : Ni b) (hd : Ni d) (a c x) :
    eo i a b (eo j c d f) x = a (x i) * c (x j) * c2 b d fun z => f (update (update x i z.1) j z.2) := by
  rw [c2, Measure.volume_eq_prod, integral_prod _ ((hb.ten hd).bd.int (hf.two e x))]
  --> ⊢ eo i a b (eo j c d f) x = a (x i) * c (x j) * ∫ (x_1 : E3) (y : E3), b (x_1, y).1 * d (x_1, y).2 * f (update (update x i (x_1, y).1) j (x_1, y).2)
  simp only [eo, update_of_ne e.symm, ← integral_const_mul]; congr 1; ext; congr 1; ext; /-> x✝¹ x✝ : E3  ⊢ a (x i) * (b x✝¹ * (c (x j) * (d x✝ * f (update (update x i x✝¹) j x✝)))) = a (x i) * c (x j) * (b x✝¹ * d x✝ * f (update (update x i x✝¹) j x✝)) -/ ring
lemma c2_sw (a b F) : c2 a b F = c2 b a fun z => F z.swap := by
  rw [c2, c2, Measure.volume_eq_prod, ← integral_prod_swap]; congr 1; ext; simp only [Prod.fst_swap, Prod.snd_swap]; /-> x✝ : E3 × E3  ⊢ a x✝.2 * b x✝.1 * F x✝.swap = b x✝.1 * a x✝.2 * F x✝.swap -/ ring
lemma eo_comm (hf : Dom f) (e : i ≠ j) (hb : Ni b) (hd : Ni d) (a c) : eo i a b (eo j c d f) = eo j c d (eo i a b f) := by
  ext x; rw [eo_two hf e hb hd, eo_two hf e.symm hd hb, c2_sw, mul_comm (a _)]; simp only [update_comm e]; /-> x : Cf  ⊢ (c (x j) * a (x i) * c2 d b fun z => f (update (update x j z.swap.2) i z.swap.1)) = c (x j) * a (x i) * c2 d b fun z => f (update (update x j z.1) i z.2) -/ rfl
lemma eo_x (hf : Dom f) (e : i ≠ j) (hb : Ni b) (hd : Ni d) (a c) : eo i a b (eo j c d (sw i j f)) = eo i a d (eo j c b f) := by
  ext x; rw [eo_two (hf.sw _ _) e hb hd, eo_two hf e hd hb, c2_sw]; congr 2; funext z; unfold sw; congr 1; funext k
  --> x : Cf;  z : E3 × E3;  k : Fin 28
  --> ⊢ (update (update x i z.swap.1) j z.swap.2 ∘ ⇑(Equiv.swap i j)) k = update (update x i z.1) j z.2 k
  by_cases a : k = i <;> by_cases b : k = j <;> simp [a, b, e, e.symm, Equiv.swap_apply_def]
lemma sw_eo (i j k a b f) : sw i j (eo k a b f) = eo (Equiv.swap i j k) a b (sw i j f) := by
  ext x; /-> x : Cf  ⊢ sw i j (eo k a b f) x = eo ((Equiv.swap i j) k) a b (sw i j f) x -/ simp [sw, eo, update_comp_equiv]
lemma sw_sw (i j f) : sw i j (sw i j f) = f := by ext x; simp [sw, comp_def]
lemma sw_ip (i j f g) : ip (sw i j f) (sw i j g) = ip f g :=
  (volume_measurePreserving_piCongrLeft (fun _ : Fin 28 => E3) (Equiv.swap i j)).symm.integral_comp' (fun x => f x * g x)
lemma eo_neg (i a b f) : eo i a b (-f) = - eo i a b f := by ext x; /-> x : Cf  ⊢ eo i a b (-f) x = (-eo i a b f) x -/ simp [eo, integral_neg]
lemma ip_neg (f g : Cf → ℝ) : ip f (-g) = - ip f g := by simp [ip, integral_neg]
open Classical in
def L2 (f : Cf → ℝ) : Lp ℝ 2 (volume : Measure Cf) := if h : MemLp f 2 volume then h.toLp f else 0
lemma L2_ip (hf : Dom f) (hg : Dom g) : inner ℝ (L2 f) (L2 g) = ip f g := by
  have m {f} (h : Dom f) : MemLp f 2 volume := (memLp_two_iff_integrable_sq h.ni.i.1).2 h.ni.sq.i
  rw [L2, L2, dif_pos (m hf), dif_pos (m hg), MeasureTheory.L2.inner_def]
  --> ⊢ ∫ (a : Cf), inner ℝ (↑↑(MemLp.toLp f ⋯) a) (↑↑(MemLp.toLp g ⋯) a) = ip f g
  apply integral_congr_ae; filter_upwards [(m hf).coeFn_toLp, (m hg).coeFn_toLp] with x a b
  --> x : Cf;  a : ↑↑(MemLp.toLp f ⋯) x = f x;  b : ↑↑(MemLp.toLp g ⋯) x = g x
  --> ⊢ inner ℝ (↑↑(MemLp.toLp f ⋯) x) (↑↑(MemLp.toLp g ⋯) x) = f x * g x
  simp [a, b, mul_comm]
abbrev same (i j : Fin 28) : Prop := i.val < 14 ↔ j.val < 14
def Anti (f : Cf → ℝ) : Prop := ∀ i j, i ≠ j → same i j → sw i j f = -f
def od (F : Fin 28 → Fin 28 → ℝ) : ℝ := ∑ i, ∑ j ∈ univ.erase i, F i j
lemma od_eq (F) : od F = ∑ i, ∑ j, F i j - ∑ i, F i i := by simp [od]
lemma od_sw (F) : od F = od fun i j => F j i := by rw [od_eq, od_eq, sum_comm]
lemma od_cg {F G} (h : ∀ i j, i ≠ j → F i j = G i j) : od F = od G := sum_congr rfl fun i _ => sum_congr rfl fun j k => h i j (ne_of_mem_erase k).symm
lemma od_le {F G : Fin 28 → Fin 28 → ℝ} (h : ∀ i j, i ≠ j → F i j ≤ G i j) : od F ≤ od G := sum_le_sum fun i _ => sum_le_sum fun j k => h i j (ne_of_mem_erase k).symm
lemma od_sum {ι} (s : Finset ι) (F : ι → Fin 28 → Fin 28 → ℝ) : od (fun i j => ∑ u ∈ s, F u i j) = ∑ u ∈ s, od (F u) := by
  unfold od; rw [sum_comm (s := s)]; /-> ⊢ ∑ i, ∑ j ∈ univ.erase i, (fun i j => ∑ u ∈ s, F u i j) i j = ∑ y, ∑ x ∈ s, ∑ j ∈ univ.erase y, F x y j -/ exact sum_congr rfl fun _ _ => sum_comm
lemma od_cm (c : ℝ) (F : Fin 28 → Fin 28 → ℝ) : od (fun i j => c * F i j) = c * od F := by simp only [od, mul_sum]
lemma trip {H} [NormedAddCommGroup H] [InnerProductSpace ℝ H] (U : Fin 28 → H) (W : Fin 28 → Fin 28 → H)
    (h1 : ∀ i j, inner ℝ (W i j) (W i j) = inner ℝ (U i) (U i))
    (h2 : ∀ i j k, ¬ same i j → ¬ same i k → j ≠ k → inner ℝ (W i k) (W i j) = - inner ℝ (U i) (W i j))
    (h3 : ∀ i j, i ≠ j → same i j → inner ℝ (U i) (W i j) = - inner ℝ (U i) (U j)) :
    od (fun i j => inner ℝ (U i) (U j)) + 2 * od (fun i j => inner ℝ (U i) (W i j)) ≤ 3 * ∑ i, inner ℝ (U i) (U i) := by
  have A i : ∑ j with ¬ same i j, inner ℝ (U i) (W i j) ≤ inner ℝ (U i) (U i) := by
    have c : #{j | ¬ same i j} = 14 := by revert i; /-> ⊢ ∀ (i : Fin 28), #{j | ¬same i j} = 14 -/ decide
    set s : Finset (Fin 28) := {j | ¬ same i j}
    --> ⊢ ∑ j ∈ s, inner ℝ (U i) (W i j) ≤ inner ℝ (U i) (U i)
    have e : ∀ j ∈ s, inner ℝ (∑ k ∈ s, W i k) (W i j) = inner ℝ (U i) (U i) - 13 * inner ℝ (U i) (W i j) := fun j hj => by
      --> j : Fin 28;  hj : j ∈ s
      --> ⊢ inner ℝ (∑ k ∈ s, W i k) (W i j) = inner ℝ (U i) (U i) - 13 * inner ℝ (U i) (W i j)
      rw [sum_inner, ← add_sum_erase _ _ hj, h1, sum_congr rfl fun k hk => h2 i j k (mem_filter.1 hj).2 (mem_filter.1 (mem_of_mem_erase hk)).2 (ne_of_mem_erase hk).symm, sum_const, card_erase_of_mem hj, c]
      --> ⊢ inner ℝ (U i) (U i) + (14 - 1) • -inner ℝ (U i) (W i j) = inner ℝ (U i) (U i) - 13 * inner ℝ (U i) (W i j)
      simp [sub_eq_add_neg]
    have := real_inner_self_nonneg (x := U i - ∑ j ∈ s, W i j)
    --> this : 0 ≤ inner ℝ (U i - ∑ j ∈ s, W i j) (U i - ∑ j ∈ s, W i j)
    rw [real_inner_sub_sub_self, inner_sum, inner_sum, sum_congr rfl e, sum_sub_distrib, sum_const, c, ← mul_sum, nsmul_eq_mul] at this
    --> this : 0 ≤ inner ℝ (U i) (U i) - 2 * ∑ i_1 ∈ s, inner ℝ (U i) (W i i_1) + (↑14 * inner ℝ (U i) (U i) - 13 * ∑ i_1 ∈ s, inner ℝ (U i) (W i i_1))
    push_cast at this; /-> this : 0 ≤ … + (14 * inner ℝ (U i) (U i) - …) -/ linarith
  let s (i : Fin 28) : ℝ := if i.val < 14 then 1 else -1
  have B := real_inner_self_nonneg (x := ∑ i, s i • U i)
  --> B : 0 ≤ inner ℝ (∑ i, s i • U i) (∑ i, s i • U i)
  rw [sum_inner] at B
  --> B : 0 ≤ ∑ i, inner ℝ (s i • U i) (∑ i, s i • U i)
  have C i : ∑ j ∈ univ.erase i, inner ℝ (U i) (U j) + 2 * ∑ j ∈ univ.erase i, inner ℝ (U i) (W i j) + inner ℝ (s i • U i) (∑ i, s i • U i) ≤ 3 * inner ℝ (U i) (U i) := by
    have a := A i
    --> a : ∑ j with ¬same i j, inner ℝ (U i) (W i j) ≤ inner ℝ (U i) (U i)
    have e j : inner ℝ (s i • U i) (s j • U j) = if same i j then inner ℝ (U i) (U j) else - inner ℝ (U i) (U j) := by
      by_cases a : i.val < 14 <;> by_cases b : j.val < 14 <;> simp only [s, same, a, b] <;> simp
    rw [sum_filter, ← add_sum_erase _ _ (mem_univ i), if_neg (not_not.2 Iff.rfl)] at a
    --> a : (0 + ∑ x ∈ univ.erase i, if ¬same i x then inner ℝ (U i) (W i x) else 0) ≤ inner ℝ (U i) (U i)
    rw [inner_sum, ← add_sum_erase univ _ (mem_univ i), e, if_pos Iff.rfl]
    --> ⊢ … + (inner ℝ (U i) (U i) + ∑ x ∈ univ.erase i, inner ℝ (s i • U i) (s x • U x)) ≤ 3 * inner ℝ (U i) (U i)
    have : ∑ j ∈ univ.erase i, (inner ℝ (U i) (U j) + 2 * inner ℝ (U i) (W i j) + inner ℝ (s i • U i) (s j • U j)) = ∑ j ∈ univ.erase i, 2 * if ¬ same i j then inner ℝ (U i) (W i j) else 0 :=
      sum_congr rfl fun j hj => by
        --> j : Fin 28;  hj : j ∈ univ.erase i
        --> ⊢ inner ℝ (U i) (U j) + 2 * inner ℝ (U i) (W i j) + inner ℝ (s i • U i) (s j • U j) = 2 * if ¬same i j then inner ℝ (U i) (W i j) else 0
        rw [e]; by_cases h : same i j
        --> h : same i j  ⊢ (… + if same i j then inner ℝ (U i) (U j) else -inner ℝ (U i) (U j)) = …
        · rw [if_pos h, if_neg (not_not.2 h), h3 i j (ne_of_mem_erase hj).symm h]; /-> ⊢ inner ℝ (U i) (U j) + 2 * -inner ℝ (U i) (U j) + inner ℝ (U i) (U j) = 2 * 0 -/ ring
        --> h : ¬same i j  ⊢ (… + if same i j then inner ℝ (U i) (U j) else -inner ℝ (U i) (U j)) = …
        · rw [if_neg h, if_pos h]; /-> ⊢ inner ℝ (U i) (U j) + 2 * inner ℝ (U i) (W i j) + -inner ℝ (U i) (U j) = 2 * inner ℝ (U i) (W i j) -/ ring
    simp only [sum_add_distrib, ← mul_sum] at this; /-> this : ∑ x ∈ univ.erase i, inner ℝ (U i) (U x) + 2 * ∑ i_1 ∈ univ.erase i, inner ℝ (U i) (W i i_1) + ∑ x ∈ univ.erase i, inner ℝ (s i • U i) (s x • U x) = 2 * ∑ i_1 ∈ univ.erase i, if ¬same i i_1 then inner ℝ (U i) (W i i_1) else 0 -/ linarith
  have := sum_le_sum fun i (_ : i ∈ univ) => C i
  --> this : ∑ i, (∑ j ∈ univ.erase i, inner ℝ (U i) (U j) + 2 * ∑ j ∈ univ.erase i, inner ℝ (U i) (W i j) + inner ℝ (s i • U i) (∑ i, s i • U i)) ≤ ∑ i, 3 * inner ℝ (U i) (U i)
  simp only [sum_add_distrib, ← mul_sum] at this; unfold od; /-> this : ∑ x, ∑ j ∈ univ.erase x, inner ℝ (U x) (U j) + 2 * ∑ i, … + ∑ x, inner ℝ (s x • U x) (∑ i, s i • U i) ≤ 3 * ∑ i, inner ℝ (U i) (U i)  ⊢ ∑ i, ∑ j ∈ univ.erase i, (fun i j => inner ℝ (U i) (U j)) i j + 2 * ∑ i, ∑ j ∈ univ.erase i, (fun i j => inner ℝ (U i) (W i j)) i j ≤ 3 * ∑ i, inner ℝ (U i) (U i) -/ linarith
def S2 (M : ℕ) (F : ℕ → ℕ → ℝ) : ℝ := ∑ p ∈ range M, ∑ q ∈ range M, F p q
def S4 (M : ℕ) (F : ℕ → ℕ → ℕ → ℕ → ℝ) : ℝ := S2 M fun p q => S2 M (F p q)
lemma S2_cg {M F G} (h : ∀ p < M, ∀ q < M, F p q = G p q) : S2 M F = S2 M G :=
  sum_congr rfl fun p a => sum_congr rfl fun q b => h p (mem_range.1 a) q (mem_range.1 b)
lemma S4_cg {M F G} (h : ∀ p < M, ∀ q < M, ∀ r < M, ∀ s < M, F p q r s = G p q r s) : S4 M F = S4 M G :=
  S2_cg fun p a q b => S2_cg (h p a q b)
lemma HI.s2 {X} [MeasurableSpace X] {μ : Measure X} (M) {f : ℕ → ℕ → X → ℝ} {a : ℕ → ℕ → ℝ} (h : ∀ p q, HI μ (f p q) (a p q)) :
    HI μ (fun x => S2 M fun p q => f p q x) (S2 M a) := HI.sum _ fun p _ => HI.sum _ fun q _ => h p q
namespace Orb
variable (O : Orb)
def e (i p q) := eo i (O.o p) (O.o q)
lemma dc (h : Dom f) (i p q) : Dom (O.e i p q f) := h.eo (O.n _) (O.n _) i
lemma adj (h : Dom f) (k : Dom g) (i p q) : ip (O.e i p q f) g = ip f (O.e i q p g) := eo_adj h k (O.n _) (O.n _) i
def g1 (f : Cf → ℝ) (p q : ℕ) : ℝ := ∑ i, ip f (O.e i p q f)
def g2 (f : Cf → ℝ) (p q r s : ℕ) : ℝ := od fun i j => ip f (O.e i p r (O.e j q s f))
lemma g2_sw (h : Dom f) (p q r s) : O.g2 f p q r s = O.g2 f q p s r := by
  rw [g2, od_sw]; /-> ⊢ (od fun i j => ip f (O.e j p r (O.e i q s f))) = O.g2 f q p s r -/ exact od_cg fun i j e => congrArg _ (eo_comm h e.symm (O.n _) (O.n _) _ _)
lemma ee (h : Dom f) (i p q) {a b} (ha : a < O.M) (hb : b < O.M) : ip (O.e i a p f) (O.e i b q f) = (if a = b then 1 else 0) * ip f (O.e i p q f) := by
  rw [O.adj h (O.dc h ..), ← O.orth a ha b hb]; /-> ⊢ ip f (O.e i p a (O.e i b q f)) = ip (O.o a) (O.o b) * ip f (O.e i p q f) -/ exact eo_eo ..
lemma sos (h : Dom f) (an : Anti f) (c : ℕ → ℕ → ℝ) :
    let N := S4 O.M fun a p b q => c a p * c b q * ((if a = b then 1 else 0) * O.g1 f p q)
    let D := S4 O.M fun a p b q => c a p * c b q * O.g2 f p b a q
    (∀ t : ℝ, 0 ≤ N + D + 2 * (S2 O.M fun a p => c a p * t * O.g1 f a p) + t*t * ip f f) ∧
      D + 2 * (S4 O.M fun a p b q => c a p * c b q * O.g2 f p b q a) ≤ 3 * N := by
  intro N D
  --> N D : ℝ
  --> ⊢ (∀ (t : ℝ), 0 ≤ (N + D + 2 * S2 O.M fun a p => c a p * t * O.g1 f a p) + t * t * ip f f) ∧ (D + 2 * S4 O.M fun a p b q => c a p * c b q * O.g2 f p b q a) ≤ 3 * N
  let Λ (u : ℕ → ℕ → Cf → ℝ) := ∑ a ∈ range O.M, ∑ p ∈ range O.M, c a p • L2 (u a p)
  have I {u v : ℕ → ℕ → Cf → ℝ} (hu : ∀ a p, Dom (u a p)) (hv : ∀ a p, Dom (v a p)) : inner ℝ (Λ u) (Λ v) = S4 O.M fun a p b q => c a p * c b q * ip (u a p) (v b q) := by
    simp only [Λ, sum_inner]; simp only [inner_sum, real_inner_smul_left, real_inner_smul_right, L2_ip (hu _ _) (hv _ _)]
    --> ⊢ ∑ x ∈ range O.M, ∑ x_1 ∈ range O.M, ∑ x_2 ∈ range O.M, ∑ x_3 ∈ range O.M, c x_2 x_3 * (c x x_1 * ip (u x x_1) (v x_2 x_3)) = …
    exact S4_cg (by intros; /-> p✝ : ℕ;  a✝³ : p✝ < O.M;  q✝ : ℕ;  a✝² : q✝ < O.M;  r✝ : ℕ;  a✝¹ : r✝ < O.M;  s✝ : ℕ;  a✝ : s✝ < O.M  ⊢ c r✝ s✝ * (c p✝ q✝ * ip (u p✝ q✝) (v r✝ s✝)) = c p✝ q✝ * c r✝ s✝ * ip (u p✝ q✝) (v r✝ s✝) -/ ring)
  let U i := Λ fun a p => O.e i a p f
  let W i j := Λ fun a p => sw i j (O.e i a p f)
  have du := O.dc h
  --> du : ∀ (i : Fin 28) (p q : ℕ), Dom (O.e i p q f)
  have dw i j a p := (du i a p).sw i j
  --> dw : ∀ (i j : Fin 28) (a p : ℕ), Dom (sw i j (O.e i a p f))
  have eN : ∑ i, inner ℝ (U i) (U i) = N := by
    simp only [U, I (du _) (du _), S4, S2, sum_comm (s := (univ : Finset (Fin 28)))]
    --> ⊢ ∑ x ∈ range O.M, ∑ x_1 ∈ range O.M, ∑ x_2 ∈ range O.M, ∑ y ∈ range O.M, ∑ x_3, c x x_1 * c x_2 y * ip (O.e x_3 x x_1 f) (O.e x_3 x_2 y f) = N
    refine S4_cg fun a ha p _ b hb q _ => ?_
    --> a : ℕ;  ha : a < O.M;  p : ℕ;  x✝¹ : p < O.M;  b : ℕ;  hb : b < O.M;  q : ℕ;  x✝ : q < O.M
    --> ⊢ ∑ x, c a p * c b q * ip (O.e x a p f) (O.e x b q f) = c a p * c b q * ((if a = b then 1 else 0) * O.g1 f p q)
    simp only [O.ee h _ _ _ ha hb, g1, mul_sum]
  have eD : od (fun i j => inner ℝ (U i) (U j)) = D := by
    simp only [U, I (du _) (du _), S4, S2, od_sum, od_cm, O.adj h (du _ _ _)]; /-> ⊢ (∑ x ∈ range O.M, ∑ x_1 ∈ range O.M, ∑ x_2 ∈ range O.M, ∑ x_3 ∈ range O.M, c x x_1 * c x_2 x_3 * od fun i j => ip f (O.e i x_1 x (O.e j x_2 x_3 f))) = D -/ rfl
  have eX : od (fun i j => inner ℝ (U i) (W i j)) = S4 O.M fun a p b q => c a p * c b q * O.g2 f p b q a := by
    simp only [U, W, I (du _) (dw _ _), S4, S2, od_sum, od_cm, O.adj h (dw _ _ _ _)]
    --> ⊢ (∑ x ∈ range O.M, ∑ x_1 ∈ range O.M, ∑ x_2 ∈ range O.M, ∑ x_3 ∈ range O.M, c x x_1 * c x_2 x_3 * od fun i j => ip f (O.e i x_1 x (sw i j (O.e i x_2 x_3 f)))) = ∑ x ∈ range O.M, ∑ q ∈ range O.M, ∑ x_1 ∈ range O.M, ∑ x_2 ∈ range O.M, c x q * c x_1 x_2 * O.g2 f q x_1 x_2 x
    refine S4_cg fun a _ p _ b _ q _ => congrArg _ (od_cg fun i j n => ?_)
    --> a : ℕ;  x✝³ : a < O.M;  p : ℕ;  x✝² : p < O.M;  b : ℕ;  x✝¹ : b < O.M;  q : ℕ;  x✝ : q < O.M
    --> i j : Fin 28;  n : i ≠ j  ⊢ ip f (O.e i p a (sw i j (O.e i b q f))) = ip f (O.e i p q (O.e j b a f))
    unfold e; /-> ⊢ ip f (eo i (O.o p) (O.o a) (sw i j (eo i (O.o b) (O.o q) f))) = ip f (eo i (O.o p) (O.o q) (eo j (O.o b) (O.o a) f)) -/ rw [sw_eo, Equiv.swap_apply_left, eo_x h n (O.n _) (O.n _)]
  rw [← eN, ← eD, ← eX]
  --> ⊢ (∀ (t : ℝ), 0 ≤ ((∑ i, inner ℝ (U i) (U i) + od fun i j => inner ℝ (U i) (U j)) + …) + t * t * ip f f) ∧ ((od fun i j => inner ℝ (U i) (U j)) + 2 * od fun i j => inner ℝ (U i) (W i j)) ≤ 3 * ∑ i, inner ℝ (U i) (U i)
  constructor
  --> ⊢ ∀ (t : ℝ), 0 ≤ ((∑ i, inner ℝ (U i) (U i) + od fun i j => inner ℝ (U i) (U j)) + 2 * S2 O.M fun a p => c a p * t * O.g1 f a p) + t * t * ip f f
  · intro t
    --> t : ℝ
    have := real_inner_self_nonneg (x := ∑ i, U i + t • L2 f)
    --> this : 0 ≤ inner ℝ (∑ i, U i + t • L2 f) (∑ i, U i + t • L2 f)
    have e1 : inner ℝ (∑ i, U i) (t • L2 f) = S2 O.M fun a p => c a p * t * O.g1 f a p := by
      simp only [U, Λ, sum_inner]
      --> ⊢ ∑ x, ∑ x_1 ∈ range O.M, ∑ i ∈ range O.M, inner ℝ (c x_1 i • L2 (O.e x x_1 i f)) (t • L2 f) = …
      simp only [real_inner_smul_left, real_inner_smul_right, L2_ip (du _ _ _) h, sum_comm (s := (univ : Finset (Fin 28))), g1, mul_sum]
      --> ⊢ ∑ x ∈ range O.M, ∑ y ∈ range O.M, ∑ x_1, t * (c x y * ip (O.e x_1 x y f) f) = S2 O.M fun a p => ∑ i, c a p * t * ip f (O.e i a p f)
      exact S2_cg fun _ _ _ _ => sum_congr rfl fun _ _ => by rw [ip_comm]; /-> x✝⁵ : ℕ;  x✝⁴ : x✝⁵ < O.M;  x✝³ : ℕ;  x✝² : x✝³ < O.M;  x✝¹ : Fin 28;  x✝ : x✝¹ ∈ univ  ⊢ t * (c x✝⁵ x✝³ * ip f (O.e x✝¹ x✝⁵ x✝³ f)) = c x✝⁵ x✝³ * t * ip f (O.e x✝¹ x✝⁵ x✝³ f) -/ ring
    rw [real_inner_add_add_self, e1, sum_inner, real_inner_smul_left, real_inner_smul_right, L2_ip h h] at this
    --> this : 0 ≤ (∑ i, inner ℝ (U i) (∑ i, U i) + 2 * S2 O.M fun a p => c a p * t * O.g1 f a p) + t * (t * ip f f)
    simp only [inner_sum] at this; rw [od_eq]; /-> this : 0 ≤ (∑ x, ∑ i, inner ℝ (U x) (U i) + 2 * S2 O.M fun a p => c a p * t * O.g1 f a p) + t * (t * ip f f)  ⊢ 0 ≤ (∑ i, inner ℝ (U i) (U i) + (∑ i, ∑ j, inner ℝ (U i) (U j) - ∑ i, inner ℝ (U i) (U i)) + …) + t * t * ip f f -/ linarith
  --> ⊢ ((od fun i j => inner ℝ (U i) (U j)) + 2 * od fun i j => inner ℝ (U i) (W i j)) ≤ 3 * ∑ i, inner ℝ (U i) (U i)
  · refine trip U W (fun i j => ?_) (fun i j k a b n => ?_) fun i j n s => ?_
    --> i j : Fin 28  ⊢ inner ℝ (W i j) (W i j) = inner ℝ (U i) (U i)
    · simp only [U, W, I (du _) (du _), I (dw _ _) (dw _ _), sw_ip]
    --> i j k : Fin 28;  a : ¬same i j;  b : ¬same i k;  n : j ≠ k
    --> ⊢ inner ℝ (W i k) (W i j) = -inner ℝ (U i) (W i j)
    · have ij : i ≠ j := fun e => a (e ▸ Iff.rfl)
      have ik : i ≠ k := fun e => b (e ▸ Iff.rfl)
      have K u p q : ip (sw i k u) (sw i j (O.e i p q f)) = - ip u (sw i j (O.e i p q f)) := by
        have e1 g : sw i k (sw i j g) = sw i j (sw j k g) := by
          ext x; unfold sw; congr 1; funext l; simp only [comp_apply]; congr 1; simp only [Equiv.swap_apply_def]; /-> x : Cf;  l : Fin 28  ⊢ (if (if l = i then j else if l = j then i else l) = i then k else if (if l = i then j else if l = j then i else l) = k then i else if l = i then j else if l = j then i else l) = if (if l = j then k else if l = k then j else l) = i then j else if (if l = j then k else if l = k then j else l) = j then i else if l = j then k else if l = k then j else l -/ grind
        rw [← sw_ip i k, sw_sw, e1, e, sw_eo j k, Equiv.swap_apply_of_ne_of_ne ij ik, an j k n (by unfold same at *; omega), eo_neg, ← ip_neg]; /-> ⊢ ip u (sw i j (-eo i (O.o p) (O.o q) f)) = ip u (-sw i j (eo i (O.o p) (O.o q) f)) -/ rfl
      simp only [U, W, I (du _) (dw _ _), I (dw _ _) (dw _ _), K, S4, S2, mul_neg, sum_neg_distrib]
    --> i j : Fin 28;  n : i ≠ j;  s : same i j  ⊢ inner ℝ (U i) (W i j) = -inner ℝ (U i) (U j)
    · have K p q : sw i j (O.e i p q f) = - O.e j p q f := by rw [e, sw_eo, Equiv.swap_apply_left, an i j n s, eo_neg]; /-> ⊢ -eo j (O.o p) (O.o q) f = -O.e j p q f -/ rfl
      simp only [U, W, I (du _) (dw _ _), I (du _) (du _)]; /-> ⊢ (S4 O.M fun a p b q => c a p * c b q * ip (O.e i a p f) (sw i j (O.e i b q f))) = -S4 O.M fun a p b q => c a p * c b q * ip (O.e i a p f) (O.e j b q f) -/ simp only [K, ip_neg, S4, S2, mul_neg, sum_neg_distrib]
lemma w0 : HI volume (fun y => O.o 0 y * O.o 0 y) 1 := ((O.n 0).p (O.n 0)).cg (fun _ => rfl) (by simp [O.orth 0 O.pos 0 O.pos])
lemma one (h : Dom f) (i) (H : ℕ → ℕ → ℝ) {F : Cf → ℝ} (hF : Integrable F)
    (l : ∀ x, Integrable (fun y => F (update x i y)) → let z p := ip (O.o p) fun y => f (update x i y); bf O.M H z z ≤ ∫ y, F (update x i y)) :
    S2 O.M (fun p q => H p q * ip f (O.e i p q f)) ≤ ∫ x, F x := by
  refine (slice1 i).le hF O.w0 (fun _ => mul_self_nonneg _) ?_ l
  --> ⊢ HI volume (fun x => (bf O.M H (fun p => ip (O.o p) fun y => f (update x i y)) fun p => ip (O.o p) fun y => f (update x i y)) * (O.o 0 (x i) * O.o 0 (x i))) …
  refine (HI.s2 O.M fun p q => ((O.dc h i 0 p).ni.p (O.dc h i 0 q).ni).cm (H p q)).cg (fun x => ?_) ?_
  --> x : Cf  ⊢ … = S2 O.M fun p q => H p q * (O.e i 0 p f x * O.e i 0 q f x)
  · simp only [bf, sum_mul]; /-> ⊢ ∑ x_1 ∈ range O.M, ∑ i_1 ∈ range O.M, ((ip (O.o x_1) fun y => f (update x i y)) * H x_1 i_1 * ip (O.o i_1) fun y => f (update x i y)) * (O.o 0 (x i) * O.o 0 (x i)) = … -/ exact S2_cg fun _ _ _ _ => by simp only [e, eo, ip]; /-> x✝³ : ℕ;  x✝² : x✝³ < O.M;  x✝¹ : ℕ;  x✝ : x✝¹ < O.M  ⊢ ((∫ (x_1 : E3), O.o x✝³ x_1 * f (update x i x_1)) * H x✝³ x✝¹ * ∫ (x_1 : E3), O.o x✝¹ x_1 * f (update x i x_1)) * (O.o 0 (x i) * O.o 0 (x i)) = H x✝³ x✝¹ * ((O.o 0 (x i) * ∫ (x_1 : E3), O.o x✝³ x_1 * f (update x i x_1)) * (O.o 0 (x i) * ∫ (x_1 : E3), O.o x✝¹ x_1 * f (update x i x_1))) -/ ring
  --> ⊢ (S2 O.M fun p q => H p q * ip f (O.e i p q f)) = S2 O.M fun p q => H p q * ip (O.e i 0 p f) (O.e i 0 q f)
  · simp [O.ee h _ _ _ O.pos O.pos]
lemma ee2 (h : Dom f) (n : i ≠ j) (p r q s) : ip (O.e i 0 p f) (O.e j q s (O.e i 0 r f)) = ip f (O.e i p r (O.e j q s f)) := by
  rw [O.adj h (O.dc (O.dc h ..) ..)]; unfold e
  --> ⊢ ip f (eo i (O.o p) (O.o 0) (eo j (O.o q) (O.o s) (eo i (O.o 0) (O.o r) f))) = ip f (eo i (O.o p) (O.o r) (eo j (O.o q) (O.o s) f))
  rw [eo_comm h n.symm (O.n _) (O.n _), eo_eo]; /-> ⊢ ip (O.o 0) (O.o 0) * … = ip f (eo i (O.o p) (O.o r) (eo j (O.o q) (O.o s) f)) -/ simp [O.orth 0 O.pos 0 O.pos]
lemma two (h : Dom f) (n : i ≠ j) (K : ℕ → ℕ → ℕ → ℕ → ℝ) {v : E3 × E3 → ℝ} (hF : Integrable fun x : Cf => v (x i, x j) * f x^2)
    (l : ∀ F, Ni F → Integrable (fun z => v z * F z^2) → S4 O.M (fun p q r s => K p q r s * (c2 (O.o p) (O.o q) F * c2 (O.o r) (O.o s) F)) ≤ ∫ z, v z * F z^2) :
    S4 O.M (fun p q r s => K p q r s * ip f (O.e i p r (O.e j q s f))) ≤ ∫ x : Cf, v (x i, x j) * f x^2 := by
  have w : HI volume (fun z : E3 × E3 => (O.o 0 z.1 * O.o 0 z.1) * (O.o 0 z.2 * O.o 0 z.2)) 1 :=
    ⟨O.w0.i.mul_prod O.w0.i, (integral_prod_mul (fun y => O.o 0 y * O.o 0 y) (fun y => O.o 0 y * O.o 0 y)).trans (by rw [O.w0.e, one_mul])⟩
  refine (slice2 n).le hF w (fun _ => mul_nonneg (mul_self_nonneg _) (mul_self_nonneg _))
    (G := fun x => let F (z : E3 × E3) := f (update (update x i z.1) j z.2); S4 O.M (fun p q r s => K p q r s * (c2 (O.o p) (O.o q) F * c2 (O.o r) (O.o s) F))) ?_ fun x => ?_
  --> ⊢ HI volume (fun x => (let F := fun z => f (update (update x i z.1) j z.2); S4 O.M fun p q r s => K p q r s * (c2 (O.o p) (O.o q) F * c2 (O.o r) (O.o s) F)) * (O.o 0 (x i, x j).1 * O.o 0 (x i, x j).1 * (O.o 0 (x i, x j).2 * O.o 0 (x i, x j).2))) …
  · have d p q := (O.dc (O.dc h i 0 p) j 0 q).ni
    --> d : ∀ (p q : ℕ), Ni (O.e j 0 q (O.e i 0 p f))
    refine (HI.s2 O.M fun p q => HI.s2 O.M fun r s => ((d p q).p (d r s)).cm (K p q r s)).cg (fun x => ?_) (S4_cg fun p _ q _ r _ s _ => ?_)
    --> x : Cf
    --> ⊢ … = S2 O.M fun p q => S2 O.M fun p_1 q_1 => K p q p_1 q_1 * (O.e j 0 q (O.e i 0 p f) x * O.e j 0 q_1 (O.e i 0 p_1 f) x)
    · simp only [S4, S2, sum_mul]; refine S4_cg fun p _ q _ r _ s _ => ?_
      --> p : ℕ;  x✝³ : p < O.M;  q : ℕ;  x✝² : q < O.M;  r : ℕ;  x✝¹ : r < O.M;  s : ℕ;  x✝ : s < O.M
      --> ⊢ K p q r s * ((c2 (O.o p) (O.o q) …) * c2 (O.o r) (O.o s) fun z => f (update (update x i z.1) j z.2)) * (O.o 0 (x i) * O.o 0 (x i) * (O.o 0 (x j) * O.o 0 (x j))) = K p q r s * (O.e j 0 q (O.e i 0 p f) x * O.e j 0 s (O.e i 0 r f) x)
      simp only [e, eo_comm h n.symm (O.n _) (O.n _), eo_two h n (O.n _) (O.n _)]; /-> ⊢ … = K p q r s * ((O.o 0 (x i) * O.o 0 (x j) * c2 (O.o p) (O.o q) fun z => f (update (update x i z.1) j z.2)) * (O.o 0 (x i) * O.o 0 (x j) * c2 (O.o r) (O.o s) fun z => f (update (update x i z.1) j z.2))) -/ ring
    --> p : ℕ;  x✝³ : p < O.M;  q : ℕ;  x✝² : q < O.M;  r : ℕ;  x✝¹ : r < O.M;  s : ℕ;  x✝ : s < O.M
    --> ⊢ … = K p q r s * ip (O.e j 0 q (O.e i 0 p f)) (O.e j 0 s (O.e i 0 r f))
    · rw [← O.ee2 h n, O.adj (O.dc h i 0 p) (O.dc (O.dc h ..) ..)]; unfold e; rw [eo_eo]; /-> ⊢ K p q r s * ip (eo i (O.o 0) (O.o p) f) (eo j (O.o q) (O.o s) (eo i (O.o 0) (O.o r) f)) = K p q r s * (ip (O.o 0) (O.o 0) * ip (eo i (O.o 0) (O.o p) f) (eo j (O.o q) (O.o s) (eo i (O.o 0) (O.o r) f))) -/ simp [O.orth 0 O.pos 0 O.pos]
  --> x : Fin 28 → E3
  --> ⊢ Integrable (fun y => v (update (update x i y.1) j y.2 i, update (update x i y.1) j y.2 j) * f (update (update x i y.1) j y.2) ^ 2) volume → (let F := fun z => f (update (update x i z.1) j z.2); S4 O.M fun p q r s => K p q r s * (c2 (O.o p) (O.o q) F * c2 (O.o r) (O.o s) F)) ≤ ∫ (y : E3 × E3), v (update (update x i y.1) j y.2 i, update (update x i y.1) j y.2 j) * f (update (update x i y.1) j y.2) ^ 2
  · simp only [update_self, update_of_ne n]
    --> ⊢ Integrable (fun y => v (y.1, y.2) * …) volume → (S4 O.M fun p q r s => K p q r s * ((c2 (O.o p) (O.o q) …) * c2 (O.o r) (O.o s) fun z => f (update (update x i z.1) j z.2))) ≤ ∫ (y : E3 × E3), v (y.1, y.2) * …
    exact l _ ⟨h.ni.bd.comp (by fun_prop), h.two n x⟩
lemma bessel (h : Dom f) (j) : ∑ q ∈ range O.M, ip f (O.e j q q f) ≤ ip f f := by
  have := real_inner_self_nonneg (x := L2 f - ∑ q ∈ range O.M, L2 (O.e j q q f))
  --> this : 0 ≤ inner ℝ (L2 f - ∑ q ∈ range O.M, L2 (O.e j q q f)) (L2 f - ∑ q ∈ range O.M, L2 (O.e j q q f))
  rw [real_inner_sub_sub_self, sum_inner] at this
  --> this : 0 ≤ inner ℝ (L2 f) (L2 f) - 2 * inner ℝ (L2 f) (∑ q ∈ range O.M, L2 (O.e j q q f)) + ∑ i ∈ range O.M, inner ℝ (L2 (O.e j i i f)) (∑ q ∈ range O.M, L2 (O.e j q q f))
  simp only [inner_sum, L2_ip h h, L2_ip h (O.dc h _ _ _), L2_ip (O.dc h _ _ _) (O.dc h _ _ _)] at this
  --> this : 0 ≤ ip f f - 2 * ∑ x ∈ range O.M, ip f (O.e j x x f) + ∑ x ∈ range O.M, ∑ x_1 ∈ range O.M, ip (O.e j x x f) (O.e j x_1 x_1 f)
  have e : S2 O.M (fun p q => ip (O.e j p p f) (O.e j q q f)) = ∑ q ∈ range O.M, ip f (O.e j q q f) := by
    rw [S2_cg fun p a q b => O.ee h j p q a b]; /-> ⊢ (S2 O.M fun p q => (if p = q then 1 else 0) * ip f (O.e j p q f)) = ∑ q ∈ range O.M, ip f (O.e j q q f) -/ exact sum_congr rfl fun p a => by simp [mem_range.1 a]
  unfold S2 at e; /-> e : ∑ p ∈ range O.M, ∑ q ∈ range O.M, (fun p q => ip (O.e j p p f) (O.e j q q f)) p q = ∑ q ∈ range O.M, ip f (O.e j q q f) -/ linarith
lemma contr (h : Dom f) (p) : ∑ q ∈ range O.M, O.g2 f p q p q ≤ 27 * O.g1 f p p := by
  unfold g2; rw [← od_sum]
  --> ⊢ (od fun i j => ∑ u ∈ range O.M, ip f (O.e i p p (O.e j u u f))) ≤ 27 * O.g1 f p p
  refine (od_le (G := fun i _ => ip f (O.e i p p f)) fun i j n => ?_).trans_eq ?_
  --> i j : Fin 28;  n : i ≠ j  ⊢ ∑ u ∈ range O.M, ip f (O.e i p p (O.e j u u f)) ≤ ip f (O.e i p p f)
  · simpa [O.ee2 h n, O.ee h _ _ _ O.pos O.pos] using O.bessel (O.dc h i 0 p) j
  --> ⊢ (od fun i x => ip f (O.e i p p f)) = 27 * O.g1 f p p
  · rw [od_eq]; simp [g1, ← mul_sum]; /-> ⊢ 28 * ∑ i, ip f (O.e i p p f) - ∑ i, ip f (O.e i p p f) = 27 * ∑ i, ip f (O.e i p p f) -/ ring
end Orb
end Many
section Upper
open Function
def av (p : Fin 28 × Fin 3) : Cf := Pi.single p.1 (ax p.2)
def KE (f : Cf → ℝ) : ℝ := (∑ p, ∫ x, Dv (av p) f x^2) / 2
instance : (volume : Measure Cf).IsAddHaarMeasure := Measure.pi.isAddHaarMeasure _
lemma cutoff {V : Cf → ℝ} (hV : Bd V) (τ : ℝ)
    (H : ∀ f, ContDiff ℝ (⊤ : ℕ∞) f → HasCompactSupport f → Anti f → 0 ≤ τ * KE f + ∫ x, V x * f x^2)
    {f} (cd : ContDiff ℝ (⊤ : ℕ∞) f) (s : Sm av f) (an : Anti f) : 0 ≤ τ * KE f + ∫ x, V x * f x^2 := by
  obtain ⟨χ, c1, c2, c3, c4⟩ : ∃ χ : Cf → ℝ, ContDiff ℝ (⊤ : ℕ∞) χ ∧ HasCompactSupport χ ∧ χ 0 = 1 ∧ ∀ i j x, χ (x ∘ Equiv.swap i j) = χ x := by
    let b : ContDiffBump (0 : E3) := default
    refine ⟨fun x => ∏ i, b (x i), contDiff_prod fun i _ => b.contDiff.comp (contDiff_apply _ _ i), ?_, ?_, fun i j x => Equiv.prod_comp (Equiv.swap i j) fun i => b (x i)⟩
    --> ⊢ HasCompactSupport fun x => ∏ i, ↑b (x i)
    · refine HasCompactSupport.intro (isCompact_univ_pi fun _ => b.hasCompactSupport) fun x h => ?_
      --> x : Cf;  h : x ∉ Set.univ.pi fun x => tsupport ↑b  ⊢ ∏ i, ↑b (x i) = 0
      obtain ⟨i, h⟩ := not_forall.1 (mt Set.mem_univ_pi.2 h)
      --> i : Fin 28;  h : x i ∉ tsupport ↑b
      exact prod_eq_zero (mem_univ i) (image_eq_zero_of_notMem_tsupport h)
    --> ⊢ (fun x => ∏ i, ↑b (x i)) 0 = 1
    · simp [b.one_of_mem_closedBall (Metric.mem_closedBall_self b.rIn_pos.le)]
  have sc := Sm.cs av c1 c2
  --> sc : Sm av χ
  have K {h g : Cf → ℝ} (a : Bd h) (b : Ni g) : ∃ F : ℝ → ℝ, Continuous F ∧ ∀ c : ℝ, HI volume (fun x => h (c • x) * g x) (F c) := by
    have n (c : ℝ) := (a.comp (continuous_const_smul c)).ni b
    --> n : ∀ (c : ℝ), Ni fun x => h (c • x) * g x
    obtain ⟨ac, C, k⟩ := a
    --> ac : Continuous h;  C : ℝ;  k : ∀ (x : Cf), |h x| ≤ C
    exact ⟨_, continuous_of_dominated (fun c => (n c).i.1) (fun c => ae_of_all _ fun x => by rw [norm_mul]; exact mul_le_mul_of_nonneg_right (k _) (norm_nonneg _)) (b.i.norm.const_mul C) (ae_of_all _ fun x => by fun_prop), fun c => (n c).h⟩
  let F (c : ℝ) x := χ (c • x) * f x
  have Fc c : ContDiff ℝ (⊤ : ℕ∞) (F c) := (c1.comp (contDiff_const_smul c)).mul cd
  have A p : Continuous fun c => ∫ x, Dv (av p) (F c) x^2 := by
    obtain ⟨a, ca, ha⟩ := K (sc.p p).sq.bd s.n.sq
    --> a : ℝ → ℝ;  ca : Continuous a
    --> ha : ∀ (c : ℝ), HI volume (fun x => Dv (av p) χ (c • x) ^ 2 * f x ^ 2) (a c)
    obtain ⟨b, cb, hb⟩ := K ((sc.p p).mul sc.n).bd ((s.p p).mul s.n)
    --> b : ℝ → ℝ;  cb : Continuous b
    --> hb : ∀ (c : ℝ), HI volume (fun x => Dv (av p) χ (c • x) * χ (c • x) * (Dv (av p) f x * f x)) (b c)
    obtain ⟨d, cd, hd⟩ := K sc.n.sq.bd (s.p p).sq
    --> d : ℝ → ℝ;  cd : Continuous d
    --> hd : ∀ (c : ℝ), HI volume (fun x => χ (c • x) ^ 2 * Dv (av p) f x ^ 2) (d c)
    refine Continuous.congr (f := fun c => c^2 * a c + 2*c*b c + d c) (by fun_prop) fun c => (((((ha c).cm (c^2)).add ((hb c).cm (2*c))).add (hd c)).eq (fun x => ?_) rfl).symm
    --> c : ℝ;  x : Cf
    --> ⊢ Dv (av p) (F c) x ^ 2 = c ^ 2 * (Dv (av p) χ (c • x) ^ 2 * f x ^ 2) + 2 * c * (Dv (av p) χ (c • x) * χ (c • x) * (Dv (av p) f x * f x)) + χ (c • x) ^ 2 * Dv (av p) f x ^ 2
    have h := Dv_line sc.d (c • av p) (c • x)
    --> h : HasDerivAt (fun t => χ (c • x + t • c • av p)) (Dv (c • av p) χ (c • x)) 0
    simp only [smul_comm _ c (av p), ← smul_add] at h
    --> h : HasDerivAt (fun t => χ (c • (x + t • av p))) (Dv (c • av p) χ (c • x)) 0
    rw [(Dv_line ((Fc c).differentiable (by simp)) _ x).unique (h.fun_mul (Dv_line s.d _ x))]
    --> ⊢ (Dv (c • av p) χ (c • x) * f (x + 0 • av p) + χ (c • (x + 0 • av p)) * Dv (av p) f x) ^ 2 = …
    simp [Dv]; /-> ⊢ (c * (fderiv ℝ χ (c • x)) (av p) * f x + χ (c • x) * (fderiv ℝ f x) (av p)) ^ 2 = c ^ 2 * ((fderiv ℝ χ (c • x)) (av p) ^ 2 * f x ^ 2) + 2 * c * ((fderiv ℝ χ (c • x)) (av p) * χ (c • x) * ((fderiv ℝ f x) (av p) * f x)) + χ (c • x) ^ 2 * (fderiv ℝ f x) (av p) ^ 2 -/ ring
  have B : Continuous fun c => ∫ x, V x * F c x^2 := by
    obtain ⟨a, ca, ha⟩ := K sc.n.sq.bd (hV.ni s.n.sq)
    --> a : ℝ → ℝ;  ca : Continuous a
    --> ha : ∀ (c : ℝ), HI volume (fun x => χ (c • x) ^ 2 * (V x * f x ^ 2)) (a c)
    exact ca.congr fun c => ((ha c).eq (fun x => by simp only [F]; ring) rfl).symm
  have C : Continuous fun c => τ * KE (F c) + ∫ x, V x * F c x^2 := (continuous_const.mul ((continuous_finset_sum _ fun p _ => A p).div_const 2)).add B
  have e : F 0 = f := by ext; /-> x✝ : Cf  ⊢ F 0 x✝ = f x✝ -/ simp [F, c3]
  rw [← e]
  --> ⊢ 0 ≤ τ * KE (F 0) + ∫ (x : Cf), V x * F 0 x ^ 2
  refine ge_of_tendsto ((C.tendsto 0).mono_left (nhdsWithin_le_nhds (s := {0}ᶜ))) (eventually_nhdsWithin_of_forall fun c h => H _ (Fc c) (c2.comp_smul h).mul_right fun i j n m => funext fun x => ?_)
  --> c : ℝ;  h : c ∈ {0}ᶜ;  i j : Fin 28;  n : i ≠ j;  m : same i j;  x : Cf  ⊢ sw i j (F c) x = (-F c) x
  exact (congrArg₂ (· * ·) (c4 i j (c • x)) (congrFun (an i j n m) x)).trans (mul_neg _ _)
lemma pair_int (O : Orb) {v : E3 × E3 → ℝ} (hv : Bd v) {g : Fin 28 → E3 → ℝ} (h : ∀ k, Ni (g k)) {i j} (n : i ≠ j) :
    ∫ x : Cf, v (x i, x j) * ∏ k, g k (x k) = (∫ z : E3 × E3, v z * (g i z.1 * g j z.2)) * ∏ k ∈ (univ.erase j).erase i, ∫ y, g k y := by
  obtain ⟨w, hw⟩ : ∃ w : E3 → ℝ, HI volume w 1 := ⟨_, O.w0⟩
  have w2 : HI volume (fun z : E3 × E3 => w z.1 * w z.2) 1 := ⟨hw.i.mul_prod hw.i, (integral_prod_mul w w).trans (by rw [hw.e, one_mul])⟩
  have := ((slice2 n).go ((hv.comp (u := fun x : Cf => (x i, x j)) (by fun_prop)).ni (Ni.pi h)).i w2).1.e
  --> this : ∫ (x : Fin 28 → E3), (∫ (y : E3 × E3), v (update (update x i y.1) j y.2 i, update (update x i y.1) j y.2 j) * ∏ i_1, g i_1 (update (update x i y.1) j y.2 i_1)) * (w (x i, x j).1 * w (x i, x j).2) = (∫ (x : Fin 28 → E3), v (x i, x j) * ∏ i, g i (x i)) * 1
  have m := mem_erase.2 ⟨n, mem_univ i⟩
  --> m : i ∈ univ.erase j
  rw [mul_one] at this; rw [← this]
  --> this : … = ∫ (x : Fin 28 → E3), v (x i, x j) * ∏ i, g i (x i)
  --> ⊢ ∫ (x : Fin 28 → E3), (∫ (y : E3 × E3), v (update (update x i y.1) j y.2 i, update (update x i y.1) j y.2 j) * ∏ i_1, g i_1 (update (update x i y.1) j y.2 i_1)) * (w (x i, x j).1 * w (x i, x j).2) = …
  let g' k := if k = i ∨ k = j then w else g k
  have P (L : Fin 28 → (E3 → ℝ) → ℝ) : ∏ k, L k (g' k) = (∏ k ∈ (univ.erase j).erase i, L k (g k)) * (L i w * L j w) := by
    rw [← mul_prod_erase _ _ (mem_univ j), ← mul_prod_erase _ _ m, prod_congr rfl (g := fun k => L k (g k)) fun k hk => by simp at hk; /-> k : Fin 28;  hk : ¬k = i ∧ ¬k = j  ⊢ L k (g' k) = L k (g k) -/ simp [g', hk]]
    --> ⊢ L j (g' j) * (L i (g' i) * ∏ k ∈ (univ.erase j).erase i, L k (g k)) = …
    simp only [g', or_true, true_or, if_true]; /-> ⊢ L j w * (L i w * …) = … -/ ring
  have p := P fun _ g => ∫ y, g y
  --> p : ∏ k, ∫ (y : E3), g' k y = (∏ k ∈ (univ.erase j).erase i, ∫ (y : E3), g k y) * ((∫ (y : E3), w y) * ∫ (y : E3), w y)
  rw [hw.e, mul_one, mul_one, ← integral_fintype_prod_volume_eq_prod] at p
  --> p : ∫ (x : Fin 28 → E3), ∏ i, g' i (x i) = ∏ k ∈ (univ.erase j).erase i, ∫ (y : E3), g k y
  rw [← p, ← integral_const_mul]; congr 1; ext x
  --> x : Fin 28 → E3  ⊢ … = … * ∏ i, g' i (x i)
  rw [P fun k g => g (x k), ← mul_assoc _ (∏ k ∈ _, _)]; congr 1
  --> ⊢ ∫ (y : E3 × E3), … = … * ∏ k ∈ (univ.erase j).erase i, g k (x k)
  rw [← integral_mul_const]; congr 1; ext z
  --> z : E3 × E3
  --> ⊢ v (update (update x i z.1) j z.2 i, update (update x i z.1) j z.2 j) * ∏ i_1, g i_1 (update (update x i z.1) j z.2 i_1) = v z * (g i z.1 * g j z.2) * …
  rw [prod_upd _ _ _ (mem_univ j), prod_upd _ _ _ m]; simp only [update_self, update_of_ne n]; /-> ⊢ v (z.1, z.2) * (g j z.2 * (g i z.1 * …)) = v z * (g i z.1 * g j z.2) * ∏ k ∈ (univ.erase j).erase i, g k (x k) -/ ring
abbrev Pm := Equiv.Perm (Fin 28)
lemma slater0 (O : Orb) (G : Finset Pm) (hG : ∀ σ, σ ∈ G ↔ ∀ i, same (σ i) i) (o : Fin 28 → E3 → ℝ) (cd : ∀ a, ContDiff ℝ (⊤ : ℕ∞) (o a)) (sm : ∀ a, Sm ax (o a))
    (orth : ∀ a b, same a b → ip (o a) (o b) = if a = b then 1 else 0) {v : E3 × E3 → ℝ} (hv : Bd v) {u : E3 → ℝ} (hu : Bd u) (τ : ℝ)
    (H : ∀ f, ContDiff ℝ (⊤ : ℕ∞) f → HasCompactSupport f → Anti f → 0 ≤ τ * KE f + ∫ x : Cf, (∑ i, u (x i) + 1/2 * od fun i j => v (x i, x j)) * f x^2) :
    0 ≤ τ * ∑ a, Tk (o a) + (∑ a, ∫ y, u y * (o a y * o a y)) + 1/2 * od fun a b => eri v (o a) (o a) (o b) (o b) - if same a b then eri v (o a) (o b) (o b) (o a) else 0 := by
  let s (σ : Pm) : ℝ := (Equiv.Perm.sign σ : ℤ)
  have ss σ : s σ * s σ = 1 := by rcases Int.units_eq_one_or (Equiv.Perm.sign σ) with h | h <;> simp [s, h]
  have sn σ {i j} (n : i ≠ j) : s (σ * Equiv.swap i j) = - s σ := by simp [s, n]
  clear_value s
  have gs {σ i j} (m : same i j) (h : σ ∈ G) : σ * Equiv.swap i j ∈ G := by
    rw [hG] at *; intro k; refine (h _).trans ?_
    --> h : ∀ (i : Fin 28), same (σ i) i;  k : Fin 28  ⊢ ↑((Equiv.swap i j) k) < 14 ↔ ↑k < 14
    show same (Equiv.swap i j k) k
    rw [Equiv.swap_apply_def]; split_ifs with a b; /-> a : k = i  ⊢ same j k -/ exacts [a ▸ m.symm, b ▸ m, Iff.rfl]
  let P (σ : Pm) (x : Cf) := ∏ i, o (σ i) (x i)
  have n a := (sm a).n
  --> n : ∀ (a : Fin 28), Ni (o a)
  have Pc σ : ContDiff ℝ (⊤ : ℕ∞) (P σ) := contDiff_prod fun i _ => (cd _).comp (contDiff_apply _ _ i)
  have Pd σ p : Dv (av p) (P σ) = _ := Dv_prod (fun i => (sm (σ i)).d) p.1 (ax p.2)
  --> Pd : ∀ (σ : Pm) (p : Fin 28 × Fin 3), Dv (av p) (P σ) = fun x => ∏ j, (if j = p.1 then Dv (ax p.2) (o (σ j)) else o (σ j)) (x j)
  have Ps σ : Sm av (P σ) := ⟨(Pc σ).differentiable (by simp), Ni.pi fun _ => n _, fun p => by rw [Pd]; /-> σ : Pm;  p : Fin 28 × Fin 3  ⊢ Ni fun x => ∏ j, (if j = p.1 then Dv (ax p.2) (o (σ j)) else o (σ j)) (x j) -/ exact Ni.pi fun j => by split_ifs; /-> j : Fin 28;  h✝ : j = p.1  ⊢ Ni (Dv (ax p.2) (o (σ j))) -/ exacts [(sm _).p _, n _]⟩
  let f x := ∑ σ ∈ G, s σ * P σ x
  have fs : Sm av f := Sm.sum G s Ps
  have an : Anti f := fun i j e m => funext fun x => by
    --> i j : Fin 28;  e : i ≠ j;  m : same i j;  x : Cf  ⊢ sw i j f x = (-f) x
    simp only [sw, f, Pi.neg_apply, ← sum_neg_distrib]
    --> ⊢ ∑ σ ∈ G, s σ * P σ (x ∘ ⇑(Equiv.swap i j)) = ∑ x_1 ∈ G, -(s x_1 * P x_1 x)
    refine sum_nbij' (· * Equiv.swap i j) (· * Equiv.swap i j) (fun _ => gs m) (fun _ => gs m) (by simp) (by simp) fun σ _ => ?_
    --> σ : Pm;  x✝ : σ ∈ G
    --> ⊢ s σ * P σ (x ∘ ⇑(Equiv.swap i j)) = -(s (σ * Equiv.swap i j) * P (σ * Equiv.swap i j) x)
    rw [sn σ e, neg_mul, neg_neg]; congr 1; /-> ⊢ P σ (x ∘ ⇑(Equiv.swap i j)) = P (σ * Equiv.swap i j) x -/ exact Fintype.prod_equiv (Equiv.swap i j) _ _ (by simp)
  have bu i := hu.comp (continuous_apply (A := fun _ : Fin 28 => E3) i)
  --> bu : ∀ (i : Fin 28), Bd fun y => u (y i)
  have bv i j := hv.comp (u := fun x : Cf => (x i, x j)) (by fun_prop)
  --> bv : ∀ (i j : Fin 28), Bd fun y => v (y i, y j)
  have M := cutoff ((Bd.sum bu).add ((Bd.const _).mul (Bd.sum fun i => Bd.sum (bv i)))) τ H (f := f) (ContDiff.sum fun σ _ => contDiff_const.mul (Pc σ)) fs an
  --> M : 0 ≤ τ * KE f + ∫ (x : Cf), (∑ i, u (x i) + 1 / 2 * ∑ i, ∑ i_1 ∈ univ.erase i, v (x i, x i_1)) * f x ^ 2
  have X {V : Cf → ℝ} (b : Bd V) {Q : Pm → Cf → ℝ} (q : ∀ σ, Ni (Q σ)) : ∫ x, V x * (∑ σ ∈ G, s σ * Q σ x)^2 = ∑ σ ∈ G, ∑ ρ ∈ G, s σ * s ρ * ∫ x, V x * (Q σ x * Q ρ x) :=
    (HI.sum G fun σ _ => HI.sum G fun ρ _ => (b.ni ((q σ).mul (q ρ))).h.cm (s σ * s ρ)).eq (fun x => by
      --> V : Cf → ℝ;  b : Bd V;  Q : Pm → Cf → ℝ;  q : ∀ (σ : Pm), Ni (Q σ);  x : Cf
      --> ⊢ V x * (∑ σ ∈ G, s σ * Q σ x) ^ 2 = ∑ i ∈ G, ∑ i_1 ∈ G, s i * s i_1 * (V x * (Q i x * Q i_1 x))
      rw [pow_two, sum_mul_sum]; simp only [mul_sum]; exact sum_congr rfl fun _ _ => sum_congr rfl fun _ _ => by ring) rfl
  have Z {σ ρ} (a : σ ∈ G) (b : ρ ∈ G) (t : Finset (Fin 28)) : ∏ k ∈ t, ∫ y, o (σ k) y * o (ρ k) y = if ∀ k ∈ t, σ k = ρ k then 1 else 0 := by
    rw [prod_congr rfl fun k _ => show ∫ y, o (σ k) y * o (ρ k) y = _ from orth _ _ (((hG σ).1 a k).trans ((hG ρ).1 b k).symm), prod_boole]; /-> ⊢ (if ∀ i ∈ t, σ i = ρ i then 1 else 0) = if ∀ k ∈ t, σ k = ρ k then 1 else 0 -/ congr
  have two {σ ρ : Pm} {i j} (h : ∀ k, k ≠ i → k ≠ j → σ k = ρ k) : ρ = σ ∨ ρ = σ * Equiv.swap i j := by
    obtain ⟨a, ha⟩ := σ.surjective (ρ i)
    --> a : Fin 28;  ha : σ a = ρ i
    obtain ⟨b, hb⟩ := σ.surjective (ρ j)
    --> b : Fin 28;  hb : σ b = ρ j
    have I := @ρ.injective
    --> I : Injective ⇑ρ
    have a' : a = i ∨ a = j := by by_contra! c; /-> c : a ≠ i ∧ a ≠ j  ⊢ False -/ exact c.1 (I ((h a c.1 c.2).symm.trans ha))
    have b' : b = i ∨ b = j := by by_contra! c; /-> c : b ≠ i ∧ b ≠ j  ⊢ False -/ exact c.2 (I ((h b c.1 c.2).symm.trans hb))
    have ab : a = b → i = j := fun e => I (by rw [← ha, ← hb, e])
    simp only [Equiv.ext_iff, Equiv.Perm.mul_apply, Equiv.swap_apply_def]
    --> ⊢ (∀ (x : Fin 28), ρ x = σ x) ∨ ∀ (x : Fin 28), ρ x = σ (if x = i then j else if x = j then i else x)
    clear * - h ha hb a' b' ab
    rcases a' with e | e
    --> e : a = i
    · left; /-> ⊢ ∀ (x : Fin 28), ρ x = σ x -/ grind
    --> e : a = j
    · right; /-> ⊢ ∀ (x : Fin 28), ρ x = σ (if x = i then j else if x = j then i else x) -/ grind
  have O1 {σ} (a : σ ∈ G) i (w : Fin 28 → E3 → ℝ) : ∑ ρ ∈ G, s σ * s ρ * ∫ x : Cf, ∏ k, (if k = i then w (ρ k) (x k) else o (σ k) (x k) * o (ρ k) (x k)) = ∫ y, w (σ i) y := by
    have e {ρ} (b : ρ ∈ G) : ∫ x : Cf, ∏ k, (if k = i then w (ρ k) (x k) else o (σ k) (x k) * o (ρ k) (x k)) = (∫ y, w (ρ i) y) * if ∀ k ∈ univ.erase i, σ k = ρ k then 1 else 0 := by
      rw [integral_fintype_prod_volume_eq_prod (fun k y => if k = i then w (ρ k) y else o (σ k) y * o (ρ k) y), ← mul_prod_erase _ _ (mem_univ i), ← Z a b]
      --> ⊢ ((∫ (x : E3), if i = i then w (ρ i) x else o (σ i) x * o (ρ i) x) * ∏ x ∈ univ.erase i, ∫ (x_1 : E3), if x = i then w (ρ x) x_1 else o (σ x) x_1 * o (ρ x) x_1) = (∫ (y : E3), w (ρ i) y) * ∏ k ∈ univ.erase i, ∫ (y : E3), o (σ k) y * o (ρ k) y
      exact congrArg₂ _ (by simp) (prod_congr rfl fun k h => by simp [ne_of_mem_erase h])
    rw [sum_eq_single_of_mem σ a fun ρ b ne => ?_, e a, ss]; /-> ⊢ 1 * ((∫ (y : E3), w (σ i) y) * if ∀ k ∈ univ.erase i, σ k = σ k then 1 else 0) = ∫ (y : E3), w (σ i) y -/ simp
    --> ρ : Pm;  b : ρ ∈ G;  ne : ρ ≠ σ
    --> ⊢ (s σ * s ρ * ∫ (x : Cf), ∏ k, if k = i then w (ρ k) (x k) else o (σ k) (x k) * o (ρ k) (x k)) = 0
    rw [e b, if_neg, mul_zero, mul_zero]; intro h
    --> h : ∀ k ∈ univ.erase i, σ k = ρ k  ⊢ False
    rcases two (i := i) (j := i) fun k c _ => h k (by simp [c]) with h | h
    --> h : ρ = σ
    exacts [ne h, ne (by rw [h, Equiv.swap_self]; /-> h : ρ = σ * Equiv.swap i i  ⊢ σ * Equiv.refl (Fin 28) = σ -/ rfl)]
  have eU i : ∫ x, u (x i) * f x^2 = ∑ σ ∈ G, ∫ y, u y * (o (σ i) y * o (σ i) y) := by
    rw [X (bu i) fun σ => (Ps σ).n]; refine sum_congr rfl fun σ a => ?_
    --> σ : Pm;  a : σ ∈ G
    --> ⊢ ∑ ρ ∈ G, s σ * s ρ * ∫ (x : Cf), u (x i) * (P σ x * P ρ x) = ∫ (y : E3), u y * (o (σ i) y * o (σ i) y)
    rw [← O1 a i fun b y => u y * (o (σ i) y * o b y)]; refine sum_congr rfl fun ρ _ => congrArg _ (congrArg _ (funext fun x => ?_))
    --> ρ : Pm;  x✝ : ρ ∈ G;  x : Cf
    --> ⊢ u (x i) * (P σ x * P ρ x) = ∏ k, if k = i then u (x k) * (o (σ i) (x k) * o (ρ k) (x k)) else o (σ k) (x k) * o (ρ k) (x k)
    simp only [P, ← prod_mul_distrib]; simp only [← mul_prod_erase univ _ (mem_univ i), if_true]; rw [← mul_assoc]
    --> ⊢ u (x i) * (o (σ i) (x i) * o (ρ i) (x i)) * ∏ x_1 ∈ univ.erase i, o (σ x_1) (x x_1) * o (ρ x_1) (x x_1) = u (x i) * (o (σ i) (x i) * o (ρ i) (x i)) * ∏ k ∈ univ.erase i, …
    exact congrArg _ (prod_congr rfl fun k h => by simp [ne_of_mem_erase h])
  have eK p : ∫ x, Dv (av p) f x^2 = ∑ σ ∈ G, ∫ y, Dv (ax p.2) (o (σ p.1)) y^2 := by
    have := X (Bd.const 1) fun σ => (Ps σ).p p
    --> this : ∫ (x : Cf), 1 * (∑ σ ∈ G, s σ * Dv (av p) (P σ) x) ^ 2 = ∑ σ ∈ G, ∑ ρ ∈ G, s σ * s ρ * ∫ (x : Cf), 1 * (Dv (av p) (P σ) x * Dv (av p) (P ρ) x)
    simp only [one_mul] at this
    --> this : ∫ (x : Cf), … = ∑ x ∈ G, ∑ x_1 ∈ G, s x * s x_1 * ∫ (x_2 : Cf), Dv (av p) (P x) x_2 * Dv (av p) (P x_1) x_2
    rw [Dv_sum G s fun σ => (Ps σ).d, this]; refine sum_congr rfl fun σ a => ?_
    --> σ : Pm;  a : σ ∈ G
    --> ⊢ ∑ x ∈ G, s σ * s x * ∫ (x_1 : Cf), Dv (av p) (P σ) x_1 * Dv (av p) (P x) x_1 = …
    simp only [pow_two]
    --> ⊢ … = ∫ (y : E3), Dv (ax p.2) (o (σ p.1)) y * Dv (ax p.2) (o (σ p.1)) y
    rw [← O1 a p.1 fun b y => Dv (ax p.2) (o (σ p.1)) y * Dv (ax p.2) (o b) y]; refine sum_congr rfl fun ρ _ => congrArg _ (congrArg _ (funext fun x => ?_))
    --> ρ : Pm;  x✝ : ρ ∈ G;  x : Cf
    --> ⊢ Dv (av p) (P σ) x * Dv (av p) (P ρ) x = ∏ k, if k = p.1 then Dv (ax p.2) (o (σ p.1)) (x k) * Dv (ax p.2) (o (ρ k)) (x k) else o (σ k) (x k) * o (ρ k) (x k)
    simp only [Pd, ← prod_mul_distrib]; /-> ⊢ ∏ x_1, (if x_1 = p.1 then Dv (ax p.2) (o (σ x_1)) else o (σ x_1)) (x x_1) * (if x_1 = p.1 then Dv (ax p.2) (o (ρ x_1)) else o (ρ x_1)) (x x_1) = … -/ exact prod_congr rfl fun k _ => by split_ifs with h <;> simp [h]
  let Y a b := eri v (o a) (o a) (o b) (o b) - if same a b then eri v (o a) (o b) (o b) (o a) else 0
  have eV i j (ne : i ≠ j) : ∫ x, v (x i, x j) * f x^2 = ∑ σ ∈ G, Y (σ i) (σ j) := by
    rw [X (bv i j) fun σ => (Ps σ).n]; refine sum_congr rfl fun σ a => ?_
    --> σ : Pm;  a : σ ∈ G  ⊢ ∑ ρ ∈ G, s σ * s ρ * ∫ (x : Cf), v (x i, x j) * (P σ x * P ρ x) = Y (σ i) (σ j)
    have d : σ * Equiv.swap i j ≠ σ := by simp [ne]
    have m : σ * Equiv.swap i j ∈ G ↔ same (σ i) (σ j) := by
      have p := (hG σ).1 a
      --> p : ∀ (i : Fin 28), same (σ i) i
      refine ⟨fun h => (p i).trans ?_, fun h => gs ((p i).symm.trans (h.trans (p j))) a⟩
      --> h : σ * Equiv.swap i j ∈ G  ⊢ ↑i < 14 ↔ ↑(σ j) < 14
      simpa using ((hG _).1 h i).symm
    trans ∑ ρ ∈ G, ((if ρ = σ then eri v (o (σ i)) (o (σ i)) (o (σ j)) (o (σ j)) else 0) - if ρ = σ * Equiv.swap i j then eri v (o (σ i)) (o (σ j)) (o (σ j)) (o (σ i)) else 0)
    --> ⊢ … = ∑ ρ ∈ G, ((if ρ = σ then eri v (o (σ i)) (o (σ i)) (o (σ j)) (o (σ j)) else 0) - if ρ = σ * Equiv.swap i j then eri v (o (σ i)) (o (σ j)) (o (σ j)) (o (σ i)) else 0)
    · refine sum_congr rfl fun ρ b => ?_
      --> ρ : Pm;  b : ρ ∈ G
      --> ⊢ s σ * s ρ * ∫ (x : Cf), v (x i, x j) * (P σ x * P ρ x) = (if ρ = σ then eri v (o (σ i)) (o (σ i)) (o (σ j)) (o (σ j)) else 0) - if ρ = σ * Equiv.swap i j then eri v (o (σ i)) (o (σ j)) (o (σ j)) (o (σ i)) else 0
      simp only [P, ← prod_mul_distrib]
      --> ⊢ s σ * s ρ * ∫ (x : Cf), v (x i, x j) * ∏ x_1, o (σ x_1) (x x_1) * o (ρ x_1) (x x_1) = …
      rw [pair_int O hv (fun k => (n (σ k)).mul (n (ρ k))) ne, Z a b]
      --> ⊢ s σ * s ρ * ((∫ (z : E3 × E3), v z * (o (σ i) z.1 * o (ρ i) z.1 * (o (σ j) z.2 * o (ρ j) z.2))) * if ∀ k ∈ (univ.erase j).erase i, σ k = ρ k then 1 else 0) = …
      by_cases h1 : ρ = σ
      --> h1 : ρ = σ
      · simp [h1, ss, d.symm, eri]
      --> h1 : ¬ρ = σ
      by_cases h2 : ρ = σ * Equiv.swap i j
      --> h2 : ρ = σ * Equiv.swap i j
      · rw [if_neg h1, if_pos h2, h2, sn σ ne, mul_neg, ss, if_pos]; /-> ⊢ -1 * ((∫ (z : E3 × E3), v z * (o (σ i) z.1 * o ((σ * Equiv.swap i j) i) z.1 * (o (σ j) z.2 * o ((σ * Equiv.swap i j) j) z.2))) * 1) = 0 - … -/ simp [eri]
        --> ⊢ ∀ k ∈ (univ.erase j).erase i, σ k = (σ * Equiv.swap i j) k
        intro k h; simp at h; /-> k : Fin 28;  h : ¬k = i ∧ ¬k = j -/ simp [Equiv.swap_apply_def, h]
      --> h2 : ¬ρ = σ * Equiv.swap i j
      · rw [if_neg h1, if_neg h2, if_neg]; /-> ⊢ s σ * s ρ * ((∫ (z : E3 × E3), v z * (o (σ i) z.1 * o (ρ i) z.1 * (o (σ j) z.2 * o (ρ j) z.2))) * 0) = 0 - 0 -/ simp
        --> ⊢ ¬∀ k ∈ (univ.erase j).erase i, σ k = ρ k
        exact fun h => (two fun k c e => h k (by simp only [mem_erase]; exact ⟨c, e, mem_univ _⟩)).elim h1 h2
    --> ⊢ ∑ ρ ∈ G, ((if ρ = σ then eri v (o (σ i)) (o (σ i)) (o (σ j)) (o (σ j)) else 0) - if ρ = σ * Equiv.swap i j then eri v (o (σ i)) (o (σ j)) (o (σ j)) (o (σ i)) else 0) = Y (σ i) (σ j)
    · simp only [sum_sub_distrib, sum_ite_eq', a, m, if_true, Y]
  have A : KE f = #G * ∑ a, Tk (o a) := by
    simp only [KE, eK, Tk, ← sum_div]; rw [sum_comm, ← mul_div_assoc, ← nsmul_eq_mul, ← sum_const]; congr 1
    --> ⊢ ∑ y ∈ G, ∑ x, ∫ (y_1 : E3), Dv (ax x.2) (o (y x.1)) y_1 ^ 2 = ∑ _x ∈ G, ∑ i, ∑ k, ∫ (x : E3), Dv (ax k) (o i) x ^ 2
    exact sum_congr rfl fun σ _ => by rw [Fintype.sum_prod_type]; /-> σ : Pm;  x✝ : σ ∈ G  ⊢ ∑ x, ∑ y, ∫ (y_1 : E3), Dv (ax (x, y).2) (o (σ (x, y).1)) y_1 ^ 2 = … -/ exact Equiv.sum_comp σ fun a => ∑ k, ∫ y, Dv (ax k) (o a) y^2
  have B : ∑ i, ∫ x, u (x i) * f x^2 = #G * ∑ a, ∫ y, u y * (o a y * o a y) := by
    simp only [eU]; rw [sum_comm, ← nsmul_eq_mul, ← sum_const]
    --> ⊢ ∑ y ∈ G, ∑ x, ∫ (y_1 : E3), u y_1 * (o (y x) y_1 * o (y x) y_1) = ∑ _x ∈ G, …
    exact sum_congr rfl fun σ _ => Equiv.sum_comp σ fun a => ∫ y, u y * (o a y * o a y)
  have C : od (fun i j => ∫ x, v (x i, x j) * f x^2) = #G * od Y := by
    rw [od_cg eV, od_sum, ← nsmul_eq_mul, ← sum_const]; refine sum_congr rfl fun σ _ => ?_
    --> σ : Pm;  x✝ : σ ∈ G  ⊢ (od fun i j => Y (σ i) (σ j)) = od Y
    simp only [od_eq, Equiv.sum_comp σ (Y _)]; /-> ⊢ ∑ x, ∑ i, Y (σ x) i - ∑ i, Y (σ i) (σ i) = ∑ i, ∑ j, Y i j - ∑ i, Y i i -/ rw [Equiv.sum_comp σ fun a => Y a a, Equiv.sum_comp σ fun a => ∑ b, Y a b]
  have D := ((HI.sum univ fun i _ => ((bu i).ni fs.n.sq).h).add ((HI.sum univ fun i _ => HI.sum (univ.erase i) fun j _ => ((bv i j).ni fs.n.sq).h).cm (1/2))).e
  --> D : ∫ (x : Fin 28 → E3), ∑ i, u (x i) * f x ^ 2 + 1 / 2 * ∑ i, ∑ i_1 ∈ univ.erase i, v (x i, x i_1) * f x ^ 2 = (∑ i, ∫ (x : Fin 28 → E3), u (x i) * f x ^ 2) + 1 / 2 * ∑ i, ∑ i_1 ∈ univ.erase i, ∫ (x : Cf), v (x i, x i_1) * f x ^ 2
  simp only [add_mul, mul_assoc, sum_mul] at M
  --> M : 0 ≤ τ * KE f + ∫ (x : Cf), ∑ i, u (x i) * f x ^ 2 + 1 / 2 * ∑ x_1, ∑ i ∈ univ.erase x_1, v (x x_1, x i) * f x ^ 2
  rw [od] at C; rw [D, A, B, C] at M
  --> C : ∑ i, ∑ j ∈ univ.erase i, ∫ (x : Cf), v (x i, x j) * f x ^ 2 = ↑(#G) * od Y
  --> M : 0 ≤ τ * (↑(#G) * ∑ a, Tk (o a)) + ((↑(#G) * ∑ a, ∫ (y : E3), u y * (o a y * o a y)) + 1 / 2 * (↑(#G) * od Y))
  have p : (0:ℝ) < #G := Nat.cast_pos.2 (card_pos.2 ⟨1, (hG 1).2 fun _ => Iff.rfl⟩)
  refine le_of_mul_le_mul_left ?_ p
  --> ⊢ ↑(#G) * 0 ≤ ↑(#G) * (… + …)
  linarith
lemma slater (O : Orb) (hM : O.M = 14) (cd : ∀ a, ContDiff ℝ (⊤ : ℕ∞) (O.o a)) (sm : ∀ a, Sm ax (O.o a))
    {v : E3 × E3 → ℝ} (hv : Bd v) {u : E3 → ℝ} (hu : Bd u) (τ : ℝ)
    (H : ∀ f, ContDiff ℝ (⊤ : ℕ∞) f → HasCompactSupport f → Anti f → 0 ≤ τ * KE f + ∫ x : Cf, (∑ i, u (x i) + 1/2 * od fun i j => v (x i, x j)) * f x^2) :
    0 ≤ 2 * (∑ a ∈ range 14, (τ * Tk (O.o a) + ∫ y, u y * (O.o a y * O.o a y))) + S2 14 fun a b => 2 * eri v (O.o a) (O.o a) (O.o b) (O.o b) - eri v (O.o a) (O.o b) (O.o b) (O.o a) := by
  obtain ⟨G, hG⟩ := (Set.toFinite {σ : Pm | ∀ i, same (σ i) i}).exists_finset
  --> G : Finset Pm;  hG : ∀ (a : Pm), a ∈ G ↔ a ∈ {σ | ∀ (i : Fin 28), same (σ i) i}
  have := slater0 O G hG (fun a => O.o (a.val % 14)) (fun _ => cd _) (fun _ => sm _) (fun a b h => by
    --> a b : Fin 28;  h : same a b  ⊢ ip (O.o (↑a % 14)) (O.o (↑b % 14)) = if a = b then 1 else 0
    rw [O.orth _ (by omega) _ (by omega)]; exact if_congr (by unfold same at h; omega) rfl rfl) hv hu τ H
  --> this : 0 ≤ (τ * ∑ a, Tk (O.o (↑a % 14)) + ∑ a, ∫ (y : E3), u y * (O.o (↑a % 14) y * O.o (↑a % 14) y)) + 1 / 2 * od fun a b => eri v (O.o (↑a % 14)) (O.o (↑a % 14)) (O.o (↑b % 14)) (O.o (↑b % 14)) - if same a b then eri v (O.o (↑a % 14)) (O.o (↑b % 14)) (O.o (↑b % 14)) (O.o (↑a % 14)) else 0
  have S (F : Fin 28 → ℝ) : ∑ a, F a = ∑ a : Fin 14, F (Fin.castAdd 14 a) + ∑ a : Fin 14, F (Fin.natAdd 14 a) := Fin.sum_univ_add (a := 14) (b := 14) F
  have m (a : Fin 14) : a.val % 14 = a := Nat.mod_eq_of_lt a.2
  have l (a : ℕ) : ¬ 14 + a < 14 := by omega
  simp only [od_eq, S, same, Fin.val_castAdd, Fin.val_natAdd, Nat.add_mod_left, m, l, Fin.is_lt, iff_self, iff_false, false_iff, not_true, not_false_eq_true, if_true, if_false, sum_add_distrib, sum_sub_distrib, sum_const_zero] at this
  simp only [S2, sum_range, sum_add_distrib, sum_sub_distrib, ← mul_sum]; /-> ⊢ 0 ≤ 2 * (τ * ∑ i, Tk (O.o ↑i) + ∑ i, ∫ (y : E3), u y * (O.o (↑i) y * O.o (↑i) y)) + (2 * ∑ i, ∑ i_1, eri v (O.o ↑i) (O.o ↑i) (O.o ↑i_1) (O.o ↑i_1) - ∑ i, ∑ i_1, eri v (O.o ↑i) (O.o ↑i_1) (O.o ↑i_1) (O.o ↑i)) -/ linear_combination this
end Upper
section Gauss
open Real
def g1 (a A x : ℝ) : ℝ := exp (-a * (x-A)^2)
def g2 (a A x : ℝ) : ℝ := (4*a^2*(x-A)^2 - 2*a) * g1 a A x
def kf (a A b B : ℝ) : ℝ := exp (-(a*b/(a+b)) * ((A-B)*(A-B)))
def pc (a A b B : ℝ) : ℝ := (a*A+b*B)/(a+b)
def s1 (a A b B : ℝ) : ℝ := √(π/(a+b)) * kf a A b B
def t1 (a A b B : ℝ) : ℝ := s1 a A b B * (4*(a*b/(a+b))^2*(A-B)^2 - 2*(a*b/(a+b)))
def q1 (a A b B : ℝ) : ℝ := s1 a A b B * (16*(a*b/(a+b))^4*(A-B)^4 - 48*(a*b/(a+b))^3*(A-B)^2 + 12*(a*b/(a+b))^2)
def s3 (a A b B c C : ℝ) : ℝ := kf b B c C * s1 a A (b+c) (pc b B c C)
def t3 (a A b B c C : ℝ) : ℝ := kf b B c C * t1 a A (b+c) (pc b B c C)
variable {a b c d : ℝ}
lemma g1_mul (h : 0 < a+b) (A B x) : g1 a A x * g1 b B x = kf a A b B * g1 (a+b) (pc a A b B) x := by
  simp only [g1, kf, pc, ← exp_add]; congr 1; field_simp; /-> ⊢ (-(a * (x - A) ^ 2) + -(b * (x - B) ^ 2)) * (a + b) = -(a * b * (A - B) ^ 2) + -(x * (a + b) - (a * A + b * B)) ^ 2 -/ ring
lemma g1_ni (h : 0 < a) (A) (n : ℕ) : Ni fun x => (x-A)^n * g1 a A x := by
  refine ⟨⟨by unfold g1; fun_prop, n.factorial * exp (1/(4*a)), fun x => ?_⟩, ?_⟩
  --> x : ℝ  ⊢ |(x - A) ^ n * g1 a A x| ≤ ↑n.factorial * rexp (1 / (4 * a))
  · have k := pow_div_factorial_le_exp _ (abs_nonneg (x-A)) n
    --> k : |x - A| ^ n / ↑n.factorial ≤ rexp |x - A|
    rw [div_le_iff₀' (by positivity)] at k
    --> k : |x - A| ^ n ≤ ↑n.factorial * rexp |x - A|
    rw [abs_mul, abs_pow, g1, abs_exp]
    --> ⊢ |x - A| ^ n * rexp (-a * (x - A) ^ 2) ≤ ↑n.factorial * rexp (1 / (4 * a))
    refine (mul_le_mul_of_nonneg_right k (exp_pos _).le).trans ?_
    --> ⊢ ↑n.factorial * rexp |x - A| * rexp (-a * (x - A) ^ 2) ≤ ↑n.factorial * rexp (1 / (4 * a))
    rw [mul_assoc, ← exp_add]; gcongr
    --> ⊢ |x - A| + -a * (x - A) ^ 2 ≤ 1 / (4 * a)
    rw [le_div_iff₀ (by positivity), ← sq_abs]; /-> ⊢ (|x - A| + -a * |x - A| ^ 2) * (4 * a) ≤ 1 -/ nlinarith [sq_nonneg (2*a*|x-A|-1)]
  --> ⊢ Integrable (fun x => (x - A) ^ n * g1 a A x) volume
  · simpa [g1] using (integrable_rpow_mul_exp_neg_mul_sq h (s := n) (by linarith [n.cast_nonneg (α := ℝ)])).comp_sub_right A
lemma g1n (h : 0 < a) (A) : Ni (g1 a A) := by simpa using g1_ni h A 0
lemma g2n (h : 0 < a) (A) : Ni (g2 a A) := by
  convert ((g1_ni h A 2).cm (4*a^2)).sub ((g1n h A).cm (2*a)) using 2; unfold g2; /-> ⊢ (4 * a ^ 2 * (x✝ - A) ^ 2 - 2 * a) * g1 a A x✝ = 4 * a ^ 2 * ((x✝ - A) ^ 2 * g1 a A x✝) - 2 * a * g1 a A x✝ -/ ring
lemma g1d (a A x) : HasDerivAt (g1 a A) (-2*a*((x-A)*g1 a A x)) x :=
  ((((hasDerivAt_id' x).sub_const A).fun_pow 2).const_mul (-a)).exp.congr_deriv (by simp [g1]; ring)
lemma g1i (a A) : ∫ x, g1 a A x = √(π/a) := (integral_sub_right_eq_self (fun x => exp (-a*x^2)) A).trans (integral_gaussian a)
lemma g1_poly (h : 0 < a) (A c0 c1 c2 c3 c4 : ℝ) : HI volume (fun x => (c0+c1*(x-A)+c2*(x-A)^2+c3*(x-A)^3+c4*(x-A)^4) * g1 a A x) ((c0+c2/(2*a)+3*c4/(4*a^2)) * √(π/a)) := …  -- left out, as it's proved elsewhere
lemma gg_poly (h : 0 < a+b) (A B p q r s : ℝ) : ip (fun x => (p*(x-A)^2-q) * g1 a A x) (fun x => (r*(x-B)^2-s) * g1 b B x) =
    let u := b*(B-A)/(a+b); let v := a*(A-B)/(a+b)
    s1 a A b B * ((p*u^2-q)*(r*v^2-s) + (p*(r*v^2-s)+r*(p*u^2-q)+4*p*r*u*v)/(2*(a+b)) + 3*(p*r)/(4*(a+b)^2)) := by
  extract_lets u v
  --> u v : ℝ
  --> ⊢ (ip (fun x => (p * (x - A) ^ 2 - q) * g1 a A x) fun x => (r * (x - B) ^ 2 - s) * g1 b B x) = s1 a A b B * ((p * u ^ 2 - q) * (r * v ^ 2 - s) + (p * (r * v ^ 2 - s) + r * (p * u ^ 2 - q) + 4 * p * r * u * v) / (2 * (a + b)) + 3 * (p * r) / (4 * (a + b) ^ 2))
  refine ((g1_poly h (pc a A b B) ((p*u^2-q)*(r*v^2-s)) (2*p*u*(r*v^2-s)+2*r*v*(p*u^2-q)) (p*(r*v^2-s)+r*(p*u^2-q)+4*p*r*u*v) (2*p*r*(u+v)) (p*r)).cm (kf a A b B)).eq (fun x => ?_) (by unfold s1; /-> ⊢ √(π / (a + b)) * kf a A b B * … = kf a A b B * (((p * u ^ 2 - q) * (r * v ^ 2 - s) + (p * (r * v ^ 2 - s) + r * (p * u ^ 2 - q) + 4 * p * r * u * v) / (2 * (a + b)) + 3 * (p * r) / (4 * (a + b) ^ 2)) * √(π / (a + b))) -/ ring)
  --> x : ℝ
  --> ⊢ … x * (fun x => (r * (x - B) ^ 2 - s) * g1 b B x) x = kf a A b B * (((p * u ^ 2 - q) * (r * v ^ 2 - s) + (2 * p * u * (r * v ^ 2 - s) + 2 * r * v * (p * u ^ 2 - q)) * (x - pc a A b B) + … * (x - pc a A b B) ^ 2 + 2 * p * r * (u + v) * (x - pc a A b B) ^ 3 + p * r * (x - pc a A b B) ^ 4) * g1 (a + b) (pc a A b B) x)
  have e : x-A = x - pc a A b B + u := by simp only [u, pc]; field_simp; /-> ⊢ (x - A) * (a + b) = x * (a + b) - (A * a + b * B) + b * (B - A) -/ ring
  have f : x-B = x - pc a A b B + v := by simp only [v, pc]; field_simp; /-> ⊢ (x - B) * (a + b) = x * (a + b) - (a * A + B * b) + a * (A - B) -/ ring
  dsimp only; rw [mul_mul_mul_comm, g1_mul h, e, f]; /-> ⊢ (p * (x - pc a A b B + u) ^ 2 - q) * (r * (x - pc a A b B + v) ^ 2 - s) * (kf a A b B * g1 (a + b) (pc a A b B) x) = … -/ ring
lemma s1_eq (h : 0 < a+b) (A B) : ip (g1 a A) (g1 b B) = s1 a A b B := by simpa using gg_poly h A B 0 (-1) 0 (-1)
lemma t1_eq (h : 0 < a+b) (A B) : ip (g2 a A) (g1 b B) = t1 a A b B := by
  refine Eq.trans (by simp [ip, g2]) ((gg_poly h A B (4*a^2) (2*a) 0 (-1)).trans ?_)
  --> ⊢ (have u := b * (B - A) / (a + b); have v := a * (A - B) / (a + b); s1 a A b B * ((4 * a ^ 2 * u ^ 2 - 2 * a) * (0 * v ^ 2 - -1) + (4 * a ^ 2 * (0 * v ^ 2 - -1) + 0 * (4 * a ^ 2 * u ^ 2 - 2 * a) + 4 * (4 * a ^ 2) * 0 * u * v) / (2 * (a + b)) + 3 * (4 * a ^ 2 * 0) / (4 * (a + b) ^ 2))) = t1 a A b B
  simp only [t1]; congr 1; field_simp; /-> ⊢ a * (2 * (4 * a * b ^ 2 * (B - A) ^ 2 - (a + b) ^ 2 * 2) * (a ^ 2 * 0 * (A - B) ^ 2 - -(a + b) ^ 2) + (a + b) * (4 * a * (a ^ 2 * 0 * (A - B) ^ 2 - -(a + b) ^ 2) + (4 * a * b ^ 2 * (B - A) ^ 2 - (a + b) ^ 2 * 2) * 0 + 4 ^ 2 * a ^ 2 * b * (B - A) * 0 * (A - B)) + a * (a + b) ^ 2 * 2 * 0 * 3) = a * b * (a + b) ^ 2 * 2 * (4 * a * b * (A - B) ^ 2 - (a + b) * 2) -/ ring
lemma q1_eq (h : 0 < a+b) (A B) : ip (g2 a A) (g2 b B) = q1 a A b B := by
  refine (gg_poly h A B (4*a^2) (2*a) (4*b^2) (2*b)).trans ?_
  --> ⊢ (have u := b * (B - A) / (a + b); have v := a * (A - B) / (a + b); s1 a A b B * ((4 * a ^ 2 * u ^ 2 - 2 * a) * (4 * b ^ 2 * v ^ 2 - 2 * b) + (4 * a ^ 2 * (4 * b ^ 2 * v ^ 2 - 2 * b) + 4 * b ^ 2 * (4 * a ^ 2 * u ^ 2 - 2 * a) + 4 * (4 * a ^ 2) * (4 * b ^ 2) * u * v) / (2 * (a + b)) + 3 * (4 * a ^ 2 * (4 * b ^ 2)) / (4 * (a + b) ^ 2))) = q1 a A b B
  simp only [q1]; congr 1; field_simp; ring
lemma ip_gg (h : 0 < b+c) (f B C) : ip f (fun x => g1 b B x * g1 c C x) = kf b B c C * ip f (g1 (b+c) (pc b B c C)) := by
  simp only [ip, g1_mul h, ← integral_const_mul]; congr 1; ext; /-> ⊢ f x✝ * (kf b B c C * g1 (b + c) (pc b B c C) x✝) = kf b B c C * (f x✝ * g1 (b + c) (pc b B c C) x✝) -/ ring
def sp3 (u v w : ℝ → ℝ) (x : E3) : ℝ := u (x 0) * v (x 1) * w (x 2)
lemma sp3_eq (u v w) : sp3 u v w = fun x => ∏ k, ![u,v,w] k (x k) := by ext; /-> x✝ : E3  ⊢ sp3 u v w x✝ = ∏ k, ![u, v, w] k (x✝ k) -/ simp [sp3, Fin.prod_univ_three]
lemma sp3_ni {u v w} (a : Ni u) (b : Ni v) (c : Ni w) : Ni (sp3 u v w) := by
  rw [sp3_eq]; /-> ⊢ Ni fun x => ∏ k, ![u, v, w] k (x k) -/ exact Ni.pi fun i => by fin_cases i <;> assumption
lemma sp3_int (u v w) : ∫ x, sp3 u v w x = (∫ x, u x) * (∫ x, v x) * ∫ x, w x := by
  rw [sp3_eq, integral_fintype_prod_volume_eq_prod, Fin.prod_univ_three]; rfl
lemma sp3_mul (u v w p q r x) : sp3 u v w x * sp3 p q r x = sp3 (fun x => u x * p x) (fun x => v x * q x) (fun x => w x * r x) x := by unfold sp3; ring
lemma sp3_ip (u v w p q r) : ip (sp3 u v w) (sp3 p q r) = ip u p * ip v q * ip w r := by simp only [ip, sp3_mul, sp3_int]
structure Lap (f t : E3 → ℝ) : Prop where
  s : Sm ax f
  n : Ni t
  e : ∀ g, Sm ax g → ∑ k, ip (Dv (ax k) f) (Dv (ax k) g) = 2 * ip t g
lemma Lap.lc {f t : ℕ → E3 → ℝ} (h : ∀ i, Lap (f i) (t i)) (n c) : Lap (lc n c f) (lc n c t) := by
  refine ⟨Sm.sum _ _ fun i => (h i).s, Ni.lc (fun i => (h i).n) _ _, fun g s => ?_⟩
  --> g : E3 → ℝ;  s : Sm ax g
  --> ⊢ ∑ k, ip (Dv (ax k) (_root_.lc n c f)) (Dv (ax k) g) = 2 * ip (_root_.lc n c t) g
  have e k : ip (Dv (ax k) (_root_.lc n c f)) (Dv (ax k) g) = _ := (congrArg (ip · _) (Dv_sum _ c (fun i => (h i).s.d) _)).trans (ip_lc (fun i => (h i).s.p k) (s.p k) n c)
  --> e : ∀ (k : Fin 3), ip (Dv (ax k) (_root_.lc n c f)) (Dv (ax k) g) = ∑ i ∈ range n, c i * ip (Dv (ax k) (f i)) (Dv (ax k) g)
  simp only [e]; rw [sum_comm, ip_lc (fun i => (h i).n) s.n, mul_sum]
  --> ⊢ ∑ y ∈ range n, ∑ x, c y * ip (Dv (ax x) (f y)) (Dv (ax x) g) = ∑ i ∈ range n, 2 * (c i * ip (t i) g)
  exact sum_congr rfl fun i _ => by rw [← mul_sum, (h i).e g s]; /-> i : ℕ;  x✝ : i ∈ range n  ⊢ c i * (2 * ip (t i) g) = 2 * (c i * ip (t i) g) -/ ring
structure Ga where
  a : ℕ → ℝ
  c : ℕ → ℝ
  p : ∀ k, 0 < a k
def P3 (f : ℕ → ℝ) := f 0 * f 1 * f 2
def T3 (t s : ℕ → ℝ) := t 0 * s 1 * s 2 + s 0 * t 1 * s 2 + s 0 * s 1 * t 2
def e1d (p P q Q b : ℝ) : ℝ := let u := p*q+b*(p+q); exp (-(p*q*b*((P-Q)*(P-Q))/u)) / √u
def erf' (x : ℝ) : ℝ := … (left out)
def bi (a A l h : ℝ) : ℝ := √π / 2 / √a * (erf' (√a*(h-A)) - erf' (√a*(l-A)))
lemma bi_eq (p : 0 < a) (A l h) : ∫ x in l..h, g1 a A x = bi a A l h := by
  rw [bi, mul_sub]
  --> ⊢ ∫ (x : ℝ) in l..h, g1 a A x = √π / 2 / √a * erf' (√a * (h - A)) - √π / 2 / √a * erf' (√a * (l - A))
  refine intervalIntegral.integral_eq_sub_of_hasDerivAt (f := fun x => √π / 2 / √a * erf' (√a*(x-A))) (fun x _ => ?_) ((g1n p A).bd.c.intervalIntegrable _ _)
  --> x : ℝ;  x✝ : x ∈ Set.uIcc l h  ⊢ HasDerivAt (fun x => √π / 2 / √a * erf' (√a * (x - A))) (g1 a A x) x
  have c : Continuous fun t => exp (-t^2) := by fun_prop
  refine ((((c.integral_hasStrictDerivAt 0 _).hasDerivAt.comp x (((hasDerivAt_id' x).sub_const A).const_mul √a)).const_mul (2/√π)).const_mul _).congr_deriv ?_
  --> ⊢ √π / 2 / √a * (2 / √π * (rexp (-(√a * (x - A)) ^ 2) * (√a * 1))) = g1 a A x
  rw [mul_pow, sq_sqrt p.le, g1, neg_mul]; /-> ⊢ √π / 2 / √a * (2 / √π * (rexp (-(a * (x - A) ^ 2)) * (√a * 1))) = rexp (-(a * (x - A) ^ 2)) -/ field_simp
lemma e1d_eq {p q} (hp : 0 < p) (hq : 0 < q) (hb : 0 ≤ b) (P Q) : ∫ x, g1 p P x * s1 b x q Q = π * e1d p P q Q b := by
  have e x : g1 p P x * s1 b x q Q = √(π/(b+q)) * (g1 p P x * g1 (b*q/(b+q)) Q x) := by simp only [s1, kf, g1, pow_two]; /-> ⊢ rexp (-p * ((x - P) * (x - P))) * (√(π / (b + q)) * rexp (-(b * q / (b + q)) * ((x - Q) * (x - Q)))) = √(π / (b + q)) * (rexp (-p * ((x - P) * (x - P))) * rexp (-(b * q / (b + q)) * ((x - Q) * (x - Q)))) -/ ring
  simp only [e, integral_const_mul]
  --> ⊢ √(π / (b + q)) * ∫ (a : ℝ), g1 p P a * g1 (b * q / (b + q)) Q a = π * e1d p P q Q b
  rw [← ip, s1_eq (by positivity), s1, ← mul_assoc, ← sqrt_mul (by positivity), show π/(b+q)*(π/(p+b*q/(b+q))) = π^2/(p*q+b*(p+q)) by field_simp; ring, sqrt_div (by positivity), sqrt_sq pi_pos.le, div_mul_eq_mul_div, mul_div_assoc]
  --> ⊢ π * (kf p P (b * q / (b + q)) Q / √(p * q + b * (p + q))) = π * e1d p P q Q b
  simp only [e1d, kf]; congr 3; field_simp; /-> ⊢ -(b * (P - Q) ^ 2 * (p * q + b * (p + q))) = -(b * (p * (b + q) + b * q) * (P - Q) ^ 2) -/ ring
def pt (A : ℕ → ℝ) : E3 := fun k => A k
def gi (b : ℝ) (y x : E3) : ℝ := exp (-b * r2 x y)
lemma gi_eq (b y) : gi b y = sp3 (g1 b (y 0)) (g1 b (y 1)) (g1 b (y 2)) := by
  ext x; /-> x : E3  ⊢ gi b y x = sp3 (g1 b (y 0)) (g1 b (y 1)) (g1 b (y 2)) x -/ simp only [gi, sp3, g1, r2, Fin.sum_univ_three, ← exp_add, mul_add]
lemma gi_ni (h : 0 < b) (y) : Ni (gi b y) := by rw [gi_eq]; /-> ⊢ Ni (sp3 (g1 b (y 0)) (g1 b (y 1)) (g1 b (y 2))) -/ exact sp3_ni (g1n h _) (g1n h _) (g1n h _)
def gs (n : ℕ) (c b : ℕ → ℝ) (s : ℝ) : ℝ := ∑ m ∈ range n, c m * exp (-b m * s)
lemma ker_bd (h : 0 ≤ b) : Bd fun z : E3 × E3 => exp (-b * r2 z.1 z.2) :=
  ⟨by unfold r2; fun_prop, 1, fun z => by rw [abs_exp, exp_le_one_iff]; /-> ⊢ -b * r2 z.1 z.2 ≤ 0 -/ nlinarith [r2_nn z.1 z.2]⟩
def kr (n c b) (z : E3 × E3) := gs n c b (r2 z.1 z.2)
lemma kr_bd (n c) {b : ℕ → ℝ} (h : ∀ m, 0 ≤ b m) : Bd (kr n c b) := by unfold kr gs; /-> ⊢ Bd fun z => ∑ m ∈ range n, c m * rexp (-b m * r2 z.1 z.2) -/ exact Bd.sum fun m => (Bd.const _).mul (ker_bd (h m))
lemma kr_sw (n c b z) : kr n c b (Prod.swap z) = kr n c b z := congrArg (gs n c b) (r2_comm _ _)
def cbox (l h : E3) : Set E3 := Set.univ.pi fun k => Set.Ioc (l k) (h k)
lemma sp3_box (u v w) {l h : E3} (o : ∀ k, l k ≤ h k) : ∫ x in cbox l h, sp3 u v w x = (∫ x in l 0..h 0, u x) * (∫ x in l 1..h 1, v x) * ∫ x in l 2..h 2, w x := by
  simp only [intervalIntegral.integral_of_le (o _)]
  --> ⊢ ∫ (x : E3) in cbox l h, sp3 u v w x = ((∫ (x : ℝ) in Set.Ioc (l 0) (h 0), u x ∂volume) * ∫ (x : ℝ) in Set.Ioc (l 1) (h 1), v x ∂volume) * ∫ (x : ℝ) in Set.Ioc (l 2) (h 2), w x ∂volume
  rw [sp3_eq, cbox, volume_pi, Measure.restrict_pi_pi, integral_fintype_prod_eq_prod, Fin.prod_univ_three]; /-> ⊢ ((∫ (x : ℝ) in Set.Ioc (l 0) (h 0), ![u, v, w] 0 x) * ∫ (x : ℝ) in Set.Ioc (l 1) (h 1), ![u, v, w] 1 x) * ∫ (x : ℝ) in Set.Ioc (l 2) (h 2), ![u, v, w] 2 x = … -/ rfl
namespace Ga
variable (F G H K : Ga)
def u (k) := g1 (F.a k) (F.c k)
def v (k) := g2 (F.a k) (F.c k)
def f := sp3 (F.u 0) (F.u 1) (F.u 2)
def t (x : E3) : ℝ := -(1/2) * (sp3 (F.v 0) (F.u 1) (F.u 2) x + sp3 (F.u 0) (F.v 1) (F.u 2) x + sp3 (F.u 0) (F.u 1) (F.v 2) x)
lemma un (k) : Ni (F.u k) := g1n (F.p k) _
lemma vn (k) : Ni (F.v k) := g2n (F.p k) _
lemma fn : Ni F.f := sp3_ni (F.un _) (F.un _) (F.un _)
lemma tn : Ni F.t := (((sp3_ni (F.vn _) (F.un _) (F.un _)).add (sp3_ni (F.un _) (F.vn _) (F.un _))).add (sp3_ni (F.un _) (F.un _) (F.vn _))).cm _
lemma cd : ContDiff ℝ (⊤ : ℕ∞) F.f := by unfold f sp3 u g1; /-> ⊢ ContDiff ℝ ↑⊤ fun x => rexp (-F.a 0 * (x 0 - F.c 0) ^ 2) * rexp (-F.a 1 * (x 1 - F.c 1) ^ 2) * rexp (-F.a 2 * (x 2 - F.c 2) ^ 2) -/ fun_prop
lemma tip {g} (h : Ni g) : ip F.t g = -(1/2) * (ip (sp3 (F.v 0) (F.u 1) (F.u 2)) g + ip (sp3 (F.u 0) (F.v 1) (F.u 2)) g + ip (sp3 (F.u 0) (F.u 1) (F.v 2)) g) :=
  (((((sp3_ni (F.vn 0) (F.un 1) (F.un 2)).p h).add ((sp3_ni (F.un 0) (F.vn 1) (F.un 2)).p h)).add ((sp3_ni (F.un 0) (F.un 1) (F.vn 2)).p h)).cm (-(1/2))).eq (fun x => by unfold t; ring) rfl
lemma lap : Lap F.f F.t := by
  let d (k : ℕ) (x : ℝ) := -2*F.a k*((x-F.c k)*F.u k x)
  have d1 k x : HasDerivAt (F.u k) (d k x) x := g1d ..
  have d2 k x : HasDerivAt (d k) (F.v k x) x := ((((hasDerivAt_id' x).sub_const _).fun_mul (d1 k x)).const_mul _).congr_deriv (by simp only [d, v, g2, u]; /-> k : ℕ;  x : ℝ  ⊢ -2 * F.a k * (1 * g1 (F.a k) (F.c k) x + (x - F.c k) * (-2 * F.a k * ((x - F.c k) * g1 (F.a k) (F.c k) x))) = (4 * F.a k ^ 2 * (x - F.c k) ^ 2 - 2 * F.a k) * g1 (F.a k) (F.c k) x -/ ring)
  have dn k : Ni (d k) := by simpa only [pow_one, d, u] using (g1_ni (F.p k) (F.c k) 1).cm (-2*F.a k)
  let S (w : ℕ → ℝ → ℝ) (k : Fin 3) (x : E3) := ∏ j : Fin 3, (if j = k then w j else F.u j) (x j)
  have Sn {w} (h : ∀ k, Ni (w k)) k : Ni (S w k) := Ni.pi fun j => by split_ifs; /-> w : ℕ → ℝ → ℝ;  h : ∀ (k : ℕ), Ni (w k);  k j : Fin 3;  h✝ : j = k  ⊢ Ni (w ↑j) -/ exacts [h _, F.un _]
  have Sd {w w' : ℕ → ℝ → ℝ} (h : ∀ k x, HasDerivAt (w k) (w' k x) x) k : Differentiable ℝ (S w k) ∧ Dv (ax k) (S w k) = S w' k := by
    have D (j : Fin 3) : Differentiable ℝ (if j = k then w j else F.u j) := by split_ifs; /-> h✝ : j = k  ⊢ Differentiable ℝ (w ↑j) -/ exacts [fun x => (h _ x).differentiableAt, fun x => (d1 _ x).differentiableAt]
    refine ⟨(by intro f h; fun_prop : ∀ f : Fin 3 → ℝ → ℝ, (∀ j, Differentiable ℝ (f j)) → Differentiable ℝ fun x : E3 => ∏ j, f j (x j)) _ D, (Dv_prod D k 1).trans (funext fun x => prod_congr rfl fun j _ => ?_)⟩
    --> x : Fin 3 → ℝ;  j : Fin 3;  x✝ : j ∈ univ
    --> ⊢ (if j = k then Dv 1 (if j = k then w ↑j else F.u ↑j) else if j = k then w ↑j else F.u ↑j) (x j) = (if j = k then w' ↑j else F.u ↑j) (x j)
    split_ifs; /-> h✝ : j = k  ⊢ Dv 1 (w ↑j) (x j) = w' (↑j) (x j) -/ exacts [(h _ _).deriv, rfl]
  have e k : S F.u k = F.f := by ext x; /-> x : E3  ⊢ S F.u k x = F.f x -/ simp [S, f, sp3, Fin.prod_univ_three]
  have A := Sd d1; simp only [e] at A
  --> A : ∀ (k : Fin 3), Differentiable ℝ F.f ∧ Dv (ax k) F.f = S d k
  refine ⟨⟨(A 0).1, F.fn, fun k => (A k).2 ▸ Sn dn k⟩, F.tn, fun g s => ?_⟩
  --> g : E3 → ℝ;  s : Sm ax g  ⊢ ∑ k, ip (Dv (ax k) F.f) (Dv (ax k) g) = 2 * ip F.t g
  have I k : ip (Dv (ax k) F.f) (Dv (ax k) g) = - ip (S F.v k) g := by
    rw [(A k).2]; /-> ⊢ ip (S d k) (Dv (ax k) g) = -ip (S F.v k) g -/ exact ibp (ax k) (Sn dn k).bd (Sn F.vn k).bd s.n (s.p k) ((Sd d2 k).2 ▸ Dv_line (Sd d2 k).1 _) (Dv_line s.d _)
  rw [F.tip s.n]; simp only [I, Fin.sum_univ_three]; simp [ip, S, sp3, Fin.prod_univ_three]; /-> ⊢ ((-∫ (x : E3), F.v 0 (x 0) * F.u 1 (x 1) * F.u 2 (x 2) * g x) + -∫ (x : E3), F.u 0 (x 0) * F.v 1 (x 1) * F.u 2 (x 2) * g x) + -∫ (x : E3), F.u 0 (x 0) * F.u 1 (x 1) * F.v 2 (x 2) * g x = (-∫ (x : E3), F.u 0 (x 0) * F.u 1 (x 1) * F.v 2 (x 2) * g x) + ((-∫ (x : E3), F.u 0 (x 0) * F.v 1 (x 1) * F.u 2 (x 2) * g x) + -∫ (x : E3), F.v 0 (x 0) * F.u 1 (x 1) * F.u 2 (x 2) * g x) -/ ring
def S (k) := s1 (F.a k) (F.c k) (G.a k) (G.c k)
def T (k) := t1 (F.a k) (F.c k) (G.a k) (G.c k)
def Q (k) := q1 (F.a k) (F.c k) (G.a k) (G.c k)
def S' (k) := s3 (F.a k) (F.c k) (G.a k) (G.c k) (H.a k) (H.c k)
def T' (k) := t3 (F.a k) (F.c k) (G.a k) (G.c k) (H.a k) (H.c k)
lemma pp (k) : 0 < F.a k + G.a k := add_pos (F.p k) (G.p k)
lemma ff : ip F.f G.f = P3 (F.S G) := by simp only [f, sp3_ip, u, s1_eq (F.pp G _)]; /-> ⊢ s1 (F.a 0) (F.c 0) (G.a 0) (G.c 0) * s1 (F.a 1) (F.c 1) (G.a 1) (G.c 1) * s1 (F.a 2) (F.c 2) (G.a 2) (G.c 2) = P3 (F.S G) -/ rfl
lemma tf : ip F.t G.f = -(1/2) * T3 (F.T G) (F.S G) := by rw [F.tip G.fn]; simp only [f, sp3_ip, u, v, s1_eq (F.pp G _), t1_eq (F.pp G _)]; /-> ⊢ -(1 / 2) * (t1 (F.a 0) (F.c 0) (G.a 0) (G.c 0) * s1 (F.a 1) (F.c 1) (G.a 1) (G.c 1) * s1 (F.a 2) (F.c 2) (G.a 2) (G.c 2) + s1 (F.a 0) (F.c 0) (G.a 0) (G.c 0) * t1 (F.a 1) (F.c 1) (G.a 1) (G.c 1) * s1 (F.a 2) (F.c 2) (G.a 2) (G.c 2) + s1 (F.a 0) (F.c 0) (G.a 0) (G.c 0) * s1 (F.a 1) (F.c 1) (G.a 1) (G.c 1) * t1 (F.a 2) (F.c 2) (G.a 2) (G.c 2)) = -(1 / 2) * T3 (F.T G) (F.S G) -/ rfl
lemma tt : ip F.t G.t = (T3 (F.Q G) (F.S G) + 2 * T3 (F.S G) (F.T G)) / 4 := by
  have e k : ip (g1 (F.a k) (F.c k)) (g2 (G.a k) (G.c k)) = F.T G k := by
    rw [ip_comm, t1_eq (G.pp F k), T, t1, t1, ← s1_eq (G.pp F k), ip_comm, s1_eq (F.pp G k)]; /-> ⊢ s1 (F.a k) (F.c k) (G.a k) (G.c k) * (4 * (G.a k * F.a k / (G.a k + F.a k)) ^ 2 * (G.c k - F.c k) ^ 2 - 2 * (G.a k * F.a k / (G.a k + F.a k))) = s1 (F.a k) (F.c k) (G.a k) (G.c k) * (4 * (F.a k * G.a k / (F.a k + G.a k)) ^ 2 * (F.c k - G.c k) ^ 2 - 2 * (F.a k * G.a k / (F.a k + G.a k))) -/ ring
  rw [ip_comm, G.tip F.tn]; simp only [ip_comm _ F.t]
  --> ⊢ -(1 / 2) * (ip F.t (sp3 (G.v 0) (G.u 1) (G.u 2)) + ip F.t (sp3 (G.u 0) (G.v 1) (G.u 2)) + ip F.t (sp3 (G.u 0) (G.u 1) (G.v 2))) = …
  rw [F.tip (sp3_ni (G.vn _) (G.un _) (G.un _)), F.tip (sp3_ni (G.un _) (G.vn _) (G.un _)), F.tip (sp3_ni (G.un _) (G.un _) (G.vn _))]
  simp only [sp3_ip, u, v, s1_eq (F.pp G _), t1_eq (F.pp G _), q1_eq (F.pp G _), e, T3, S, T, Q]; ring
lemma fff : ip F.f (fun x => G.f x * H.f x) = P3 (F.S' G H) := by
  simp only [f, sp3_mul]; erw [sp3_ip]; simp only [u, ip_gg (G.pp H _), s1_eq (add_pos (F.p _) (G.pp H _))]; /-> ⊢ kf (G.a 0) (G.c 0) (H.a 0) (H.c 0) * s1 (F.a 0) (F.c 0) (G.a 0 + H.a 0) (pc (G.a 0) (G.c 0) (H.a 0) (H.c 0)) * (kf (G.a 1) (G.c 1) (H.a 1) (H.c 1) * s1 (F.a 1) (F.c 1) (G.a 1 + H.a 1) (pc (G.a 1) (G.c 1) (H.a 1) (H.c 1))) * (kf (G.a 2) (G.c 2) (H.a 2) (H.c 2) * s1 (F.a 2) (F.c 2) (G.a 2 + H.a 2) (pc (G.a 2) (G.c 2) (H.a 2) (H.c 2))) = P3 (F.S' G H) -/ rfl
lemma tff : ip F.t (fun x => G.f x * H.f x) = -(1/2) * T3 (F.T' G H) (F.S' G H) := by
  rw [F.tip (G.fn.mul H.fn)]; simp only [f, sp3_mul]; erw [sp3_ip, sp3_ip, sp3_ip]
  simp only [u, v, ip_gg (G.pp H _), s1_eq (add_pos (F.p _) (G.pp H _)), t1_eq (add_pos (F.p _) (G.pp H _))]; rfl
def mul : Ga := ⟨fun k => F.a k + G.a k, fun k => pc (F.a k) (F.c k) (G.a k) (G.c k), F.pp G⟩
def kk := P3 fun k => kf (F.a k) (F.c k) (G.a k) (G.c k)
lemma fmul (x) : F.f x * G.f x = F.kk G * (F.mul G).f x := by
  simp only [f, sp3_mul, u, g1_mul (F.pp G _)]; simp only [sp3, kk, P3, mul]; ring
lemma f01 (x) : 0 ≤ F.f x ∧ F.f x ≤ 1 := by
  simp only [f, sp3, u, g1, ← exp_add, exp_le_one_iff]
  --> ⊢ 0 ≤ rexp (-F.a 0 * (x 0 - F.c 0) ^ 2 + -F.a 1 * (x 1 - F.c 1) ^ 2 + -F.a 2 * (x 2 - F.c 2) ^ 2) ∧ -F.a 0 * (x 0 - F.c 0) ^ 2 + -F.a 1 * (x 1 - F.c 1) ^ 2 + -F.a 2 * (x 2 - F.c 2) ^ 2 ≤ 0
  have h k y := mul_nonneg (F.p k).le (sq_nonneg (y - F.c k))
  --> h : ∀ (k : ℕ) (y : ℝ), 0 ≤ F.a k * (y - F.c k) ^ 2
  exact ⟨by positivity, by linarith [h 0 (x 0), h 1 (x 1), h 2 (x 2)]⟩
lemma fbox {l h : ℕ → ℝ} (o : ∀ k, l k ≤ h k) : ∫ x in cbox (pt l) (pt h), F.f x = P3 fun k => bi (F.a k) (F.c k) (l k) (h k) := by
  rw [f, sp3_box _ _ _ (l := pt l) (h := pt h) fun k => o k]; simp only [u, bi_eq (F.p _)]; /-> ⊢ bi (F.a 0) (F.c 0) (pt l 0) (pt h 0) * bi (F.a 1) (F.c 1) (pt l 1) (pt h 1) * bi (F.a 2) (F.c 2) (pt l 2) (pt h 2) = … -/ rfl
lemma two (h : 0 ≤ b) : HI volume (fun z : E3 × E3 => exp (-b * r2 z.1 z.2) * (F.f z.1 * G.f z.2)) (π^3 * P3 fun k => e1d (F.a k) (F.c k) (G.a k) (G.c k) b) := by
  have i := ((ker_bd h).ni (F.fn.ten G.fn)).i
  --> i : Integrable (fun x => rexp (-b * r2 x.1 x.2) * (F.f x.1 * G.f x.2)) volume
  refine ⟨i, ?_⟩
  --> ⊢ ∫ (x : E3 × E3), rexp (-b * r2 x.1 x.2) * (F.f x.1 * G.f x.2) = π ^ 3 * …
  let w k x := g1 (F.a k) (F.c k) x * s1 b x (G.a k) (G.c k)
  have e x : ∫ y, exp (-b * r2 x y) * (F.f x * G.f y) = sp3 (w 0) (w 1) (w 2) x := by
    trans F.f x * ip (gi b x) G.f
    --> ⊢ ∫ (y : E3), rexp (-b * r2 x y) * (F.f x * G.f y) = F.f x * ip (gi b x) G.f
    · rw [ip, ← integral_const_mul]; congr 1; ext y; rw [gi, r2_comm]; /-> y : E3  ⊢ rexp (-b * r2 y x) * (F.f x * G.f y) = F.f x * (rexp (-b * r2 y x) * G.f y) -/ ring
    --> ⊢ F.f x * ip (gi b x) G.f = sp3 (w 0) (w 1) (w 2) x
    · simp only [gi_eq, f, sp3_ip, u, s1_eq (add_pos_of_nonneg_of_pos h (G.p _)), sp3, w]; /-> ⊢ g1 (F.a 0) (F.c 0) (x 0) * g1 (F.a 1) (F.c 1) (x 1) * g1 (F.a 2) (F.c 2) (x 2) * (s1 b (x 0) (G.a 0) (G.c 0) * s1 b (x 1) (G.a 1) (G.c 1) * s1 b (x 2) (G.a 2) (G.c 2)) = g1 (F.a 0) (F.c 0) (x 0) * s1 b (x 0) (G.a 0) (G.c 0) * (g1 (F.a 1) (F.c 1) (x 1) * s1 b (x 1) (G.a 1) (G.c 1)) * (g1 (F.a 2) (F.c 2) (x 2) * s1 b (x 2) (G.a 2) (G.c 2)) -/ ring
  rw [Measure.volume_eq_prod, integral_prod _ i]; simp only [e, sp3_int, w, e1d_eq (F.p _) (G.p _) h, P3]; /-> ⊢ π * e1d (F.a 0) (F.c 0) (G.a 0) (G.c 0) b * (π * e1d (F.a 1) (F.c 1) (G.a 1) (G.c 1) b) * (π * e1d (F.a 2) (F.c 2) (G.a 2) (G.c 2) b) = π ^ 3 * (e1d (F.a 0) (F.c 0) (G.a 0) (G.c 0) b * e1d (F.a 1) (F.c 1) (G.a 1) (G.c 1) b * e1d (F.a 2) (F.c 2) (G.a 2) (G.c 2) b) -/ ring
lemma eri (n c) {b : ℕ → ℝ} (h : ∀ m, 0 ≤ b m) : eri (kr n c b) F.f G.f H.f K.f =
    π^3 * F.kk G * H.kk K * ∑ m ∈ range n, c m * P3 fun k => e1d ((F.mul G).a k) ((F.mul G).c k) ((H.mul K).a k) ((H.mul K).c k) (b m) := by
  refine (HI.sum (range n) fun m _ => ((F.mul G).two (H.mul K) (h m)).cm (F.kk G * H.kk K * c m)).eq (fun z => ?_) ?_
  --> z : E3 × E3
  --> ⊢ kr n c b z * (F.f z.1 * G.f z.1 * (H.f z.2 * K.f z.2)) = ∑ i ∈ range n, F.kk G * H.kk K * c i * (rexp (-b i * r2 z.1 z.2) * ((F.mul G).f z.1 * (H.mul K).f z.2))
  · rw [F.fmul G, H.fmul K, kr, gs, sum_mul]; /-> ⊢ ∑ i ∈ range n, c i * rexp (-b i * r2 z.1 z.2) * (F.kk G * (F.mul G).f z.1 * (H.kk K * (H.mul K).f z.2)) = … -/ exact sum_congr rfl fun _ _ => by ring
  --> ⊢ (π ^ 3 * F.kk G * H.kk K * …) = ∑ i ∈ range n, F.kk G * H.kk K * c i * (π ^ 3 * P3 fun k => e1d ((F.mul G).a k) ((F.mul G).c k) ((H.mul K).a k) ((H.mul K).c k) (b i))
  · rw [mul_sum]; /-> ⊢ ∑ i ∈ range n, π ^ 3 * F.kk G * H.kk K * (c i * …) = ∑ i ∈ range n, F.kk G * H.kk K * c i * (π ^ 3 * P3 fun k => e1d ((F.mul G).a k) ((F.mul G).c k) ((H.mul K).a k) ((H.mul K).c k) (b i)) -/ exact sum_congr rfl fun _ _ => by ring
end Ga
def oc (a b : ℝ) : ℝ := √(π/(a+b))^3
def oe (a b : ℝ) : ℝ := a*b/(a+b)
lemma gi_ip (h : 0 < a+b) (x y) : ip (gi a x) (gi b y) = oc a b * exp (-oe a b * r2 x y) := by
  simp only [gi_eq, sp3_ip, s1_eq h, s1, kf, oc, oe, r2, Fin.sum_univ_three, mul_add, exp_add, pow_two]; ring
lemma onsager {ι} (s : Finset ι) (m e : ι → ℝ) (R : ι → E3) (ha : 0 < a) (he : ∀ j, 0 < e j) (x : Fin 28 → E3) :
    0 ≤ ∑ i, ∑ j, oc a a * exp (-oe a a * r2 (x i) (x j)) - 2 * ∑ i, ∑ j ∈ s, m j * (oc a (e j) * exp (-oe a (e j) * r2 (x i) (R j))) +
      ∑ i ∈ s, ∑ j ∈ s, m i * m j * (oc (e i) (e j) * exp (-oe (e i) (e j) * r2 (R i) (R j))) := by
  have u i := gi_ni ha (x i)
  --> u : ∀ (i : Fin 28), Ni (gi a (x i))
  have v j := gi_ni (he j) (R j)
  --> v : ∀ (j : ι), Ni (gi (e j) (R j))
  have := (((HI.sum univ fun i _ => HI.sum univ fun j _ => (u i).p (u j)).sub ((HI.sum univ fun i _ => HI.sum s fun j _ => ((u i).p (v j)).cm (m j)).cm 2)).add
    (HI.sum s fun i _ => HI.sum s fun j _ => ((v i).p (v j)).cm (m i * m j))).e
  --> this : ∫ (x_1 : E3), ∑ i, ∑ i_1, gi a (x i) x_1 * gi a (x i_1) x_1 - 2 * ∑ i, ∑ i_1 ∈ s, m i_1 * (gi a (x i) x_1 * gi (e i_1) (R i_1) x_1) + ∑ i ∈ s, ∑ i_1 ∈ s, m i * m i_1 * (gi (e i) (R i) x_1 * gi (e i_1) (R i_1) x_1) = ∑ i, ∑ i_1, ip (gi a (x i)) (gi a (x i_1)) - 2 * ∑ i, ∑ i_1 ∈ s, m i_1 * ip (gi a (x i)) (gi (e i_1) (R i_1)) + ∑ i ∈ s, ∑ i_1 ∈ s, m i * m i_1 * ip (gi (e i) (R i)) (gi (e i_1) (R i_1))
  simp only [gi_ip (add_pos ha ha), gi_ip (add_pos ha (he _)), gi_ip (add_pos (he _) (he _))] at this
  --> this : … = ∑ x_1, ∑ x_2, oc a a * rexp (-oe a a * r2 (x x_1) (x x_2)) - 2 * ∑ x_1, ∑ x_2 ∈ s, m x_2 * (oc a (e x_2) * rexp (-oe a (e x_2) * r2 (x x_1) (R x_2))) + ∑ x ∈ s, ∑ x_1 ∈ s, m x * m x_1 * (oc (e x) (e x_1) * rexp (-oe (e x) (e x_1) * r2 (R x) (R x_1)))
  rw [← this]; refine integral_nonneg fun z => (sq_nonneg (∑ i, gi a (x i) z - ∑ j ∈ s, m j * gi (e j) (R j) z)).trans_eq ?_
  --> z : E3
  --> ⊢ (∑ i, gi a (x i) z - ∑ j ∈ s, m j * gi (e j) (R j) z) ^ 2 = ∑ i, ∑ i_1, gi a (x i) z * gi a (x i_1) z - 2 * ∑ i, ∑ i_1 ∈ s, m i_1 * (gi a (x i) z * gi (e i_1) (R i_1) z) + ∑ i ∈ s, ∑ i_1 ∈ s, m i * m i_1 * (gi (e i) (R i) z * gi (e i_1) (R i_1) z)
  rw [sub_sq, pow_two, pow_two, mul_assoc]; simp only [sum_mul_sum]; /-> ⊢ ∑ i, ∑ j, gi a (x i) z * gi a (x j) z - 2 * ∑ i, ∑ j ∈ s, gi a (x i) z * (m j * gi (e j) (R j) z) + ∑ i ∈ s, ∑ j ∈ s, m i * gi (e i) (R i) z * (m j * gi (e j) (R j) z) = … -/ simp only [mul_assoc, mul_left_comm]
def glo (n : ℕ) (c b : ℕ → ℝ) (s t : ℝ) : ℝ := ∑ m ∈ range n, if c m = 0 then 0 else
  let e := exp (-b m * s); c m * (e - (t-s) * b m * if 0 < c m then e else exp (-b m * t))
def gz (n : ℕ) (c b : ℕ → ℝ) (s : ℝ) : ℝ := ∑ m ∈ range n, if c m = 0 then 0 else c m * exp (-b m * s)
lemma glo_le (n c) {b : ℕ → ℝ} (h : ∀ m, 0 ≤ b m) {s t l : ℝ} (st : s ≤ t) (l0 : 0 ≤ l) (l1 : l ≤ 1) :
    (1-l) * gz n c b s + l * glo n c b s t ≤ gs n c b (s + l*(t-s)) := by
  simp only [gz, glo, gs, mul_sum, ← sum_add_distrib]; refine sum_le_sum fun m _ => ?_
  --> m : ℕ;  x✝ : m ∈ range n
  --> ⊢ (((1 - l) * if c m = 0 then 0 else c m * rexp (-b m * s)) + l * if c m = 0 then 0 else c m * (rexp (-b m * s) - (t - s) * b m * if 0 < c m then rexp (-b m * s) else rexp (-b m * t))) ≤ c m * rexp (-b m * (s + l * (t - s)))
  have hb := h m
  --> hb : 0 ≤ b m
  have d := sub_nonneg.2 st
  --> d : 0 ≤ t - s
  have T (x y : ℝ) : exp x * (1 + (y-x)) ≤ exp y := by
    have := add_one_le_exp (y-x); rw [exp_sub, le_div_iff₀ (exp_pos _)] at this; /-> this : (y - x + 1) * rexp x ≤ rexp y -/ linarith
  split_ifs with z p
  --> z : c m = 0  ⊢ (1 - l) * 0 + l * 0 ≤ c m * rexp (-b m * (s + l * (t - s)))
  · simp [z]
  --> z : ¬c m = 0;  p : 0 < c m
  --> ⊢ (1 - l) * (c m * rexp (-b m * s)) + l * (c m * (rexp (-b m * s) - (t - s) * b m * rexp (-b m * s))) ≤ …
  · linarith [mul_le_mul_of_nonneg_left (T (-b m*s) (-b m*(s+l*(t-s)))) p.le]
  --> z : ¬c m = 0;  p : ¬0 < c m
  --> ⊢ (1 - l) * (c m * rexp (-b m * s)) + l * (c m * (rexp (-b m * s) - (t - s) * b m * rexp (-b m * t))) ≤ …
  · have a : exp (-b m*t) ≤ exp (-b m*(s+l*(t-s))) := exp_le_exp.2 (by nlinarith [mul_nonneg hb d])
    have a' := mul_le_mul_of_nonneg_left a (show 0 ≤ b m*l*(t-s) by positivity)
    --> a' : b m * l * (t - s) * rexp (-b m * t) ≤ b m * l * (t - s) * rexp (-b m * (s + l * (t - s)))
    linarith [mul_le_mul_of_nonpos_left (add_le_add a' (T (-b m*(s+l*(t-s))) (-b m*s))) (not_lt.1 p)]
lemma gs_neg (n c b s) : gs n (fun m => -c m) b s = - gs n c b s := by simp [gs]
def gtl (n : ℕ) (c b : ℕ → ℝ) (s : ℝ) : ℝ := ∑ m ∈ range n, if b m = 0 then c m else min (c m) 0 * exp (-b m * s)
lemma gtl_le (n c) {b : ℕ → ℝ} (h : ∀ m, 0 ≤ b m) {s t : ℝ} (st : s ≤ t) : gtl n c b s ≤ gs n c b t := by
  refine sum_le_sum fun m _ => ?_
  --> m : ℕ;  x✝ : m ∈ range n
  --> ⊢ (if b m = 0 then c m else min (c m) 0 * rexp (-b m * s)) ≤ c m * rexp (-b m * t)
  split_ifs with z
  --> z : b m = 0  ⊢ c m ≤ c m * rexp (-b m * t)
  · simp [z]
  --> z : ¬b m = 0  ⊢ min (c m) 0 * rexp (-b m * s) ≤ c m * rexp (-b m * t)
  · exact (mul_le_mul_of_nonpos_left (exp_le_exp.2 (by nlinarith [h m])) (min_le_right _ _)).trans (mul_le_mul_of_nonneg_right (min_le_left _ _) (exp_pos _).le)
lemma lam_ex {s t x : ℝ} (a : s ≤ x) (b : x ≤ t) : ∃ l, 0 ≤ l ∧ l ≤ 1 ∧ x = s + l*(t-s) := by
  obtain ⟨p, q, hp, hq, e, f⟩ := Icc_subset_segment (𝕜 := ℝ) ⟨a, b⟩
  exact ⟨q, hq, by linarith, by simp only [smul_eq_mul] at f; linear_combination s*e - f⟩
lemma cover (g : ℕ → ℝ) (n) (g0 : g 0 = 0) (gp : ∀ i, 0 ≤ g i) {r : ℝ} (h : 0 < r) :
    g n < r ∨ ∃ i ∈ range n, g i < r ∧ r ≤ g (i+1) ∧ g i^2 ≤ g (i+1)^2 ∧ ∃ l, 0 ≤ l ∧ l ≤ 1 ∧ r^2 = g i^2 + l*(g (i+1)^2 - g i^2) := by
  induction n with
  --> ⊢ g 0 < r ∨ ∃ i ∈ range 0, …
  | zero => left; /-> ⊢ g 0 < r -/ linarith
  | succ n ih =>
    --> ih : g n < r ∨ ∃ i ∈ range n, g i < r ∧ r ≤ g (i + 1) ∧ g i ^ 2 ≤ g (i + 1) ^ 2 ∧ ∃ l, 0 ≤ l ∧ l ≤ 1 ∧ r ^ 2 = g i ^ 2 + l * (g (i + 1) ^ 2 - g i ^ 2)
    --> ⊢ g (n + 1) < r ∨ ∃ i ∈ range (n + 1), …
    rcases ih with a | ⟨i, a, b⟩
    --> a : g n < r
    · rcases lt_or_ge (g (n+1)) r with b | b
      --> b : g (n + 1) < r
      · exact .inl b
      --> b : r ≤ g (n + 1)
      · have := gp n
        --> this : 0 ≤ g n
        exact .inr ⟨n, by simp, a, b, by nlinarith, lam_ex (by nlinarith) (by nlinarith)⟩
    --> i : ℕ;  a : i ∈ range n
    --> b : g i < r ∧ r ≤ g (i + 1) ∧ g i ^ 2 ≤ g (i + 1) ^ 2 ∧ ∃ l, 0 ≤ l ∧ l ≤ 1 ∧ r ^ 2 = g i ^ 2 + l * (g (i + 1) ^ 2 - g i ^ 2)
    · exact .inr ⟨i, by simp at *; omega, b⟩
def lf (z e r q : ℝ) : ℝ := if z*q < e then 0 else z/r - e/q^2
lemma lf_ge {z e p q r l : ℝ} (hz : 0 ≤ z) (he : 0 ≤ e) (r0 : 0 < r) (ok : z*q < e ∨ 0 < p) (rq : r ≤ q) (l0 : 0 ≤ l) (l1 : l ≤ 1) (E : r^2 = p^2 + l*(q^2-p^2)) :
    z/r - e/r^2 ≤ (1-l) * lf z e p q + l * lf z e q q := by
  unfold lf; split_ifs with h
  --> h : z * q < e  ⊢ z / r - e / r ^ 2 ≤ (1 - l) * 0 + l * 0
  · have : z/r ≤ e/r^2 := by field_simp; /-> ⊢ z * r ≤ e -/ nlinarith
    linarith
  --> h : ¬z * q < e  ⊢ z / r - e / r ^ 2 ≤ (1 - l) * (z / p - e / q ^ 2) + l * (z / q - e / q ^ 2)
  · have T {p} (p0 : 0 < p) : 0 ≤ 1/p - 1/r + (p^2-r^2)/(2*r^3) := by
      rw [show 1/p - 1/r + (p^2-r^2)/(2*r^3) = (p-r)^2*(p+2*r)/(2*p*r^3) by field_simp; ring]; /-> ⊢ 0 ≤ (p - r) ^ 2 * (p + 2 * r) / (2 * p * r ^ 3) -/ positivity
    have a := mul_nonneg hz (add_nonneg (mul_nonneg (sub_nonneg.2 l1) (T (ok.resolve_left h))) (mul_nonneg l0 (T (r0.trans_le rq))))
    --> a : 0 ≤ z * ((1 - l) * (1 / p - 1 / r + (p ^ 2 - r ^ 2) / (2 * r ^ 3)) + l * (1 / q - 1 / r + (q ^ 2 - r ^ 2) / (2 * r ^ 3)))
    have b : e/q^2 ≤ e/r^2 := by gcongr
    linear_combination a + b - z/(2*r^3) * E
def tg (p q : ℝ) : ℝ := 1/q + (q^2-p^2)/(2*q^3)
lemma tg_le {p q r l : ℝ} (r0 : 0 < r) (rq : r ≤ q) (E : r^2 = p^2 + l*(q^2-p^2)) : (1-l) * tg p q + l * (1/q) ≤ 1/r := by
  have q0 := r0.trans_le rq
  --> q0 : 0 < q
  have : 0 ≤ 1/r - 1/q + (r^2-q^2)/(2*q^3) := by
    rw [show 1/r - 1/q + (r^2-q^2)/(2*q^3) = (r-q)^2*(r+2*q)/(2*r*q^3) by field_simp; ring]; /-> ⊢ 0 ≤ (r - q) ^ 2 * (r + 2 * q) / (2 * r * q ^ 3) -/ positivity
  unfold tg; /-> ⊢ (1 - l) * (1 / q + (q ^ 2 - p ^ 2) / (2 * q ^ 3)) + l * (1 / q) ≤ 1 / r -/ linear_combination this + E/(2*q^3)
lemma cvx {l a b c d : ℝ} (l0 : 0 ≤ l) (l1 : l ≤ 1) (h : a ≤ c) (k : b ≤ d) : (1-l)*a + l*b ≤ (1-l)*c + l*d := by nlinarith
end Gauss
section Boxes
open Function
lemma ftc {u : ℝ → ℝ} (c : Continuous u) (l x) : HasDerivAt (fun h => ∫ t in l..h, u t) (u x) x := (c.integral_hasStrictDerivAt l x).hasDerivAt
lemma hI {l h : ℝ} (o : l ≤ h) (u : ℝ → ℝ) (c : Continuous u := by fun_prop) : HI (volume.restrict (Set.Ioc l h)) u (∫ t in l..h, u t) :=
  ⟨(c.intervalIntegrable l h).1, (intervalIntegral.integral_of_le o).symm⟩
lemma HI.on {X} [MeasurableSpace X] {μ : Measure X} {s f g a b} (h : HI (μ.restrict s) f a) (k : HI (μ.restrict s) g b) (m : MeasurableSet s) (l : ∀ x ∈ s, f x ≤ g x) : a ≤ b :=
  h.ae k (ae_restrict_of_forall_mem m l)
lemma poin1 {u d : ℝ → ℝ} (D : ∀ x, HasDerivAt u (d x) x) (cd : Continuous d) {l h : ℝ} (o : l < h) :
    ∫ t in l..h, (u t - (∫ t in l..h, u t)/(h-l))^2 ≤ ∫ t in l..h, (t-l)*(h-t)/2 * d t^2 := by
  have cu : Continuous u := continuous_iff_continuousAt.2 fun x => (D x).continuousAt
  have mono {g g' : ℝ → ℝ} (a : ∀ x, HasDerivAt g (g' x) x) (z : g l = 0) (p : ∀ x, l ≤ x → 0 ≤ g' x) (x) (hx : l ≤ x) : 0 ≤ g x :=
    z ▸ monotoneOn_of_hasDerivWithinAt_nonneg (convex_Ici l) (fun x _ => (a x).continuousAt.continuousWithinAt) (fun x _ => (a x).hasDerivWithinAt) (fun x h => p x (interior_subset h)) (Set.mem_Ici.2 le_rfl) hx hx
  have A := ftc cu l
  --> A : ∀ (x : ℝ), HasDerivAt (fun h => ∫ (t : ℝ) in l..h, u t) (u x) x
  have B := ftc (u := fun t => u t^2) (by fun_prop) l
  --> B : ∀ (x : ℝ), HasDerivAt (fun h => ∫ (t : ℝ) in l..h, u t ^ 2) (u x ^ 2) x
  have E := ftc (u := fun t => (t-l)*d t^2) (by fun_prop) l
  --> E : ∀ (x : ℝ), HasDerivAt (fun h => ∫ (t : ℝ) in l..h, (t - l) * d t ^ 2) ((x - l) * d x ^ 2) x
  have F := ftc (u := fun t => (t-l)^2*d t^2) (by fun_prop) l
  --> F : ∀ (x : ℝ), HasDerivAt (fun h => ∫ (t : ℝ) in l..h, (t - l) ^ 2 * d t ^ 2) ((x - l) ^ 2 * d x ^ 2) x
  have X (x : ℝ) := (hasDerivAt_id' x).sub_const l
  --> X : ∀ (x : ℝ), HasDerivAt (fun x => x - l) 1 x
  have G1 := mono (fun x => ((((X x).fun_mul (E x)).fun_sub ((F x).div_const 2)).fun_sub (B x)).fun_add ((D x).fun_mul (((A x).const_mul 2).fun_sub ((X x).fun_mul (D x))))) (by simp) fun x hx => by
    --> x : ℝ;  hx : l ≤ x
    --> ⊢ 0 ≤ (1 * ∫ (t : ℝ) in l..x, (t - l) * d t ^ 2) + (x - l) * ((x - l) * d x ^ 2) - (x - l) ^ 2 * d x ^ 2 / 2 - u x ^ 2 + (d x * ((2 * ∫ (t : ℝ) in l..x, u t) - (x - l) * u x) + u x * (2 * u x - (1 * u x + (x - l) * d x)))
    have i := intervalIntegral.integral_eq_sub_of_hasDerivAt (a := l) (b := x) (f' := fun t => 2*d x*(u t + (t-l)*d t) - d x^2*(t-l))
      (fun t _ => ((((X t).fun_mul (D t)).const_mul (2*d x)).fun_sub (((X t).fun_mul (X t)).const_mul (d x^2/2))).congr_deriv (by ring)) (Continuous.intervalIntegrable (by fun_prop) _ _)
    --> i : ∫ (y : ℝ) in l..x, 2 * d x * (u y + (y - l) * d y) - d x ^ 2 * (y - l) = 2 * d x * ((x - l) * u x) - d x ^ 2 / 2 * ((x - l) * (x - l)) - (2 * d x * ((l - l) * u l) - d x ^ 2 / 2 * ((l - l) * (l - l)))
    have := (hI hx fun t => 2*d x*(u t + (t-l)*d t) - d x^2*(t-l)).on ((hI hx fun t => (t-l)*d t^2).add ((hI hx u).cm (2*d x))) measurableSet_Ioc fun t ht => by
      --> t : ℝ;  ht : t ∈ Set.Ioc l x
      --> ⊢ 2 * d x * (u t + (t - l) * d t) - d x ^ 2 * (t - l) ≤ (t - l) * d t ^ 2 + 2 * d x * u t
      linarith [mul_nonneg (sub_nonneg.2 ht.1.le) (sq_nonneg (d t - d x))]
    --> this : ∫ (t : ℝ) in l..x, 2 * d x * (u t + (t - l) * d t) - d x ^ 2 * (t - l) ≤ (∫ (t : ℝ) in l..x, (t - l) * d t ^ 2) + 2 * d x * ∫ (t : ℝ) in l..x, u t
    linarith
  --> G1 : ∀ (x : ℝ), l ≤ x → 0 ≤ (((x - l) * ∫ (t : ℝ) in l..x, (t - l) * d t ^ 2) - (∫ (t : ℝ) in l..x, (t - l) ^ 2 * d t ^ 2) / 2 - ∫ (t : ℝ) in l..x, u t ^ 2) + u x * ((2 * ∫ (t : ℝ) in l..x, u t) - (x - l) * u x)
  have G2 := mono (fun x => ((X x).fun_mul (((((X x).fun_mul (E x)).fun_sub (F x)).div_const 2).fun_sub (B x))).fun_add ((A x).fun_mul (A x))) (by simp) (fun x hx => by linarith [G1 x hx]) h o.le
  --> G2 : 0 ≤ (h - l) * ((((h - l) * ∫ (t : ℝ) in l..h, (t - l) * d t ^ 2) - ∫ (t : ℝ) in l..h, (t - l) ^ 2 * d t ^ 2) / 2 - ∫ (t : ℝ) in l..h, u t ^ 2) + (∫ (t : ℝ) in l..h, u t) * ∫ (t : ℝ) in l..h, u t
  have p := sub_pos.2 o
  --> p : 0 < h - l
  obtain ⟨m, e⟩ : ∃ m, ∫ t in l..h, u t = m * (h-l) := ⟨_, (div_mul_cancel₀ _ p.ne').symm⟩
  rw [e, mul_div_cancel_right₀ _ p.ne']
  --> ⊢ ∫ (t : ℝ) in l..h, (u t - m) ^ 2 ≤ ∫ (t : ℝ) in l..h, (t - l) * (h - t) / 2 * d t ^ 2
  have := ((hI o.le fun t => (u t - m)^2).sub (hI o.le fun t => (t-l)*(h-t)/2 * d t^2)).le
    (((((hI o.le fun t => u t^2).sub ((hI o.le u).cm (2*m))).add (hI o.le fun _ => m^2)).sub ((hI o.le fun t => (t-l)*d t^2).cm ((h-l)/2))).add ((hI o.le fun t => (t-l)^2*d t^2).cm (1/2))) fun t => by linarith
  --> this : (∫ (t : ℝ) in l..h, (u t - m) ^ 2) - ∫ (t : ℝ) in l..h, (t - l) * (h - t) / 2 * d t ^ 2 ≤ ((((∫ (t : ℝ) in l..h, u t ^ 2) - 2 * m * ∫ (t : ℝ) in l..h, u t) + ∫ (t : ℝ) in l..h, m ^ 2) - (h - l) / 2 * ∫ (t : ℝ) in l..h, (t - l) * d t ^ 2) + 1 / 2 * ∫ (t : ℝ) in l..h, (t - l) ^ 2 * d t ^ 2
  rw [intervalIntegral.integral_const, smul_eq_mul, e] at this; rw [e] at G2
  --> G2 : 0 ≤ … + m * (h - l) * (m * (h - l))
  --> this : … ≤ ((∫ (t : ℝ) in l..h, u t ^ 2) - 2 * m * (m * (h - l)) + (h - l) * m ^ 2 - …) + …
  refine le_of_mul_le_mul_left ?_ p
  --> ⊢ (h - l) * ∫ (t : ℝ) in l..h, (u t - m) ^ 2 ≤ (h - l) * ∫ (t : ℝ) in l..h, (t - l) * (h - t) / 2 * d t ^ 2
  linarith [mul_le_mul_of_nonneg_left this p.le]
lemma flux1 {u d : ℝ → ℝ} (D : ∀ x, HasDerivAt u (d x) x) (cd : Continuous d) (l a b : ℝ) {s θ : ℝ} (o : 0 < s) (t0 : 0 ≤ θ) (t1 : θ < 1) :
    s * -((1+2/3*(θ/(1-θ)))*(a^2+b^2)/2) ≤ ∫ t in l..l+s, (d t^2 - 8*θ/s^2 * ((t-l)*(l+s-t)/2 * d t^2) + 2/s*((b-a)*u t - b*u (l+s) + a*u l)) := by
  have cu : Continuous u := continuous_iff_continuousAt.2 fun x => (D x).continuousAt
  have p := sub_pos.2 t1
  --> p : 0 < 1 - θ
  have k0 : 0 ≤ θ/(1-θ) := by positivity
  have k1 := div_mul_cancel₀ θ p.ne'
  --> k1 : θ / (1 - θ) * (1 - θ) = θ
  generalize θ/(1-θ) = κ at *
  --> κ : ℝ;  k0 : 0 ≤ κ;  k1 : κ * (1 - θ) = θ  ⊢ s * -((1 + 2 / 3 * κ) * (a ^ 2 + b ^ 2) / 2) ≤ …
  let x t := (t-l)/s
  have X t : HasDerivAt x (1/s) t := ((hasDerivAt_id' t).sub_const l).div_const s
  let g t := 2*(a+(b-a)*x t)*d t - (a^2+(b^2-a^2)*x t)*(1+κ*(4*x t*(1-x t))) + 2/s*((b-a)*u t - b*u (l+s) + a*u l)
  have cg : Continuous g := by fun_prop
  have i := intervalIntegral.integral_eq_sub_of_hasDerivAt (a := l) (b := l+s) (f' := g)
    (fun t _ => ((((((X t).const_mul (b-a)).const_add a).fun_mul (D t)).const_mul 2).fun_sub
      ((((((X t).const_mul (a^2+(2*b*u (l+s)-2*a*u l)/s)).fun_add (((X t).fun_pow 2).const_mul ((b^2-a^2)/2+2*κ*a^2))).fun_add (((X t).fun_pow 3).const_mul (4*κ*(b^2-2*a^2)/3))).fun_sub (((X t).fun_pow 4).const_mul (κ*(b^2-a^2)))).const_mul s)).congr_deriv (by simp only [g]; push_cast; field_simp; ring)) (cg.intervalIntegrable _ _)
  refine le_trans (le_of_eq ?_) (intervalIntegral.integral_mono_on (f := g) (by linarith) (cg.intervalIntegrable _ _) (Continuous.intervalIntegrable (by fun_prop) _ _) fun t h => ?_)
  --> ⊢ s * -((1 + 2 / 3 * κ) * (a ^ 2 + b ^ 2) / 2) = ∫ (u : ℝ) in l..l + s, g u
  · rw [i]; simp only [x]; field_simp; ring
  --> t : ℝ;  h : t ∈ Set.Icc l (l + s)
  --> ⊢ g t ≤ d t ^ 2 - 8 * θ / s ^ 2 * ((t - l) * (l + s - t) / 2 * d t ^ 2) + 2 / s * ((b - a) * u t - b * u (l + s) + a * u l)
  · have x0 : 0 ≤ x t := div_nonneg (by linarith [h.1]) o.le
    have x1 : x t ≤ 1 := (div_le_one o).2 (by linarith [h.2])
    have e : 8*θ/s^2 * ((t-l)*(l+s-t)/2 * d t^2) = θ*(4*x t*(1-x t))*d t^2 := by simp only [x]; field_simp; /-> ⊢ 8 * θ * (t - l) * (l + s - t) * d t ^ 2 = θ * (t - l) * 2 * d t ^ 2 * 4 * (s - (t - l)) -/ ring
    have K (y j J d : ℝ) (y0 : 0 ≤ y) (y1 : y ≤ 1) (hj : j^2 ≤ J) : 2*j*d - J*(1+κ*y) ≤ d^2 - θ*y*d^2 := by
      have q : 0 < 1+κ*y := by positivity
      have r : 1 ≤ (1+κ*y)*(1-θ*y) := by linear_combination mul_nonneg (mul_nonneg (mul_nonneg k0 t0) y0) (sub_nonneg.2 y1) - y*k1
      refine le_of_mul_le_mul_left ?_ q
      --> ⊢ (1 + κ * y) * (2 * j * d - J * (1 + κ * y)) ≤ (1 + κ * y) * (d ^ 2 - θ * y * d ^ 2)
      linarith [mul_le_mul_of_nonneg_left r (sq_nonneg d), mul_le_mul_of_nonneg_left hj (sq_nonneg (1+κ*y)), sq_nonneg (d-j*(1+κ*y))]
    have y := mul_nonneg x0 (sub_nonneg.2 x1)
    --> y : 0 ≤ x t * (1 - x t)
    have := K (4*x t*(1-x t)) (a+(b-a)*x t) (a^2+(b^2-a^2)*x t) (d t) (by linarith) (by linarith [sq_nonneg (2*x t-1)]) (by linarith [mul_nonneg y (sq_nonneg (b-a))])
    --> this : 2 * (a + (b - a) * x t) * d t - (a ^ 2 + (b ^ 2 - a ^ 2) * x t) * (1 + κ * (4 * x t * (1 - x t))) ≤ d t ^ 2 - θ * (4 * x t * (1 - x t)) * d t ^ 2
    simp only [g]; /-> ⊢ 2 * (a + (b - a) * x t) * d t - (a ^ 2 + (b ^ 2 - a ^ 2) * x t) * (1 + κ * (4 * x t * (1 - x t))) + … ≤ d t ^ 2 - 8 * θ / s ^ 2 * ((t - l) * (l + s - t) / 2 * d t ^ 2) + 2 / s * ((b - a) * u t - b * u (l + s) + a * u l) -/ linarith
lemma box_m (l h) : MeasurableSet (cbox l h) := .univ_pi fun _ => measurableSet_Ioc
lemma mem_box {l h x} : x ∈ cbox l h ↔ ∀ k, l k < x k ∧ x k ≤ h k := Set.mem_univ_pi
lemma hB (l h : E3) (f : E3 → ℝ) (c : Continuous f := by fun_prop) : HI (volume.restrict (cbox l h)) f (∫ x in cbox l h, f x) :=
  hi ((c.integrableOn_Icc (a := l) (b := h)).mono_set fun _ m => ⟨fun k => (mem_box.1 m k).1.le, fun k => (mem_box.1 m k).2⟩)
lemma hB' (l h : E3) {f : E3 → ℝ} (c : Continuous f) : HI volume ((cbox l h).indicator f) (∫ x in cbox l h, f x) :=
  ⟨(integrable_indicator_iff (box_m l h)).2 (hB l h f c).i, integral_indicator (box_m l h)⟩
lemma box_sl (l h : E3) {f : E3 → ℝ} (c : Continuous f) (k) (o : l k ≤ h k) {a b : ℝ} (ab : a ≤ b) :
    ∫ x in cbox (update l k a) (update h k b), ∫ t in l k..h k, f (update x k t) = (∫ x in cbox l h, f x) * (b-a) := by
  have w : HI volume ((Set.Ioc a b).indicator fun _ => (1:ℝ)) (b-a) := ⟨(integrable_indicator_iff measurableSet_Ioc).2 (hI ab _).i, by simp [ab]⟩
  --> w : HI volume ((Set.Ioc a b).indicator fun x => 1) (b - a)
  have := ((slice1 k).go (hB' l h c).i w).1.e
  --> this : ∫ (x : Fin 3 → ℝ), (∫ (y : ℝ), (cbox l h).indicator f (update x k y)) * (Set.Ioc a b).indicator (fun x => 1) (x k) = (∫ (x : Fin 3 → ℝ), (cbox l h).indicator f x) * (b - a)
  rw [(hB' l h c).e] at this; rw [← this, ← integral_indicator (box_m _ _)]; congr 1; ext x
  --> this : … = (∫ (x : E3) in cbox l h, f x) * (b - a);  x : E3
  --> ⊢ (cbox (update l k a) (update h k b)).indicator (fun x => …) x = (∫ (y : ℝ), (cbox l h).indicator f (update x k y)) * (Set.Ioc a b).indicator (fun x => 1) (x k)
  classical
  have m1 : x ∈ cbox (update l k a) (update h k b) ↔ x k ∈ Set.Ioc a b ∧ ∀ j, j ≠ k → l j < x j ∧ x j ≤ h j := by
    simp only [mem_box, Set.mem_Ioc, update_apply]; clear this w; /-> ⊢ (∀ (k_1 : Fin 3), (if k_1 = k then a else l k_1) < x k_1 ∧ x k_1 ≤ if k_1 = k then b else h k_1) ↔ (a < x k ∧ x k ≤ b) ∧ … -/ grind
  have m2 t : update x k t ∈ cbox l h ↔ t ∈ Set.Ioc (l k) (h k) ∧ ∀ j, j ≠ k → l j < x j ∧ x j ≤ h j := by
    rw [mem_box]; /-> ⊢ (∀ (k_1 : Fin 3), l k_1 < update x k t k_1 ∧ update x k t k_1 ≤ h k_1) ↔ … -/ exact forall_update_iff x fun j y => l j < y ∧ y ≤ h j
  generalize (∀ j, j ≠ k → l j < x j ∧ x j ≤ h j) = P at m1 m2
  --> P : Prop;  m1 : x ∈ cbox (update l k a) (update h k b) ↔ x k ∈ Set.Ioc a b ∧ P
  --> m2 : ∀ (t : ℝ), update x k t ∈ cbox l h ↔ t ∈ Set.Ioc (l k) (h k) ∧ P
  simp only [intervalIntegral.integral_of_le o, ← integral_indicator measurableSet_Ioc, Set.indicator_apply, m1, m2]
  --> ⊢ (if x k ∈ Set.Ioc a b ∧ P then ∫ (x_1 : ℝ), if x_1 ∈ Set.Ioc (l k) (h k) then f (update x k x_1) else 0 ∂volume else 0) = (∫ (y : ℝ), if y ∈ Set.Ioc (l k) (h k) ∧ P then f (update x k y) else 0) * if x k ∈ Set.Ioc a b then 1 else 0
  by_cases p : P <;> simp [p]
structure Cube where
  l : E3
  s : ℝ
  p : 0 < s
namespace Cube
variable (Q : Cube) {f g : E3 → ℝ}
def h : E3 := fun k => Q.l k + Q.s
def I (f : E3 → ℝ) := ∫ x in cbox Q.l Q.h, f x
lemma H (f : E3 → ℝ) (c : Continuous f := by fun_prop) : HI (volume.restrict (cbox Q.l Q.h)) f (Q.I f) := hB _ _ f c
lemma o (k) : Q.l k ≤ Q.l k + Q.s := by linarith [Q.p]
lemma Ic (c : ℝ) : Q.I (fun _ => c) = Q.s^3 * c := by
  simp [I, cbox, Measure.real, Real.volume_pi_Ioc, h, Q.p.le]
def A (k) (f : E3 → ℝ) (x : E3) := (∫ t in Q.l k..Q.l k + Q.s, f (update x k t)) / Q.s
lemma Ac (c : Continuous f) (k) : Continuous (Q.A k f) :=
  (intervalIntegral.continuous_parametric_intervalIntegral_of_continuous' (by unfold uncurry; fun_prop) _ _).div_const _
lemma IA (c : Continuous f) (k) : Q.I (Q.A k f) = Q.I f := by
  have := box_sl Q.l Q.h c k (Q.o k) (a := Q.l k) (b := Q.h k) (Q.o k)
  --> this : ∫ (x : E3) in cbox (update Q.l k (Q.l k)) (update Q.h k (Q.h k)), ∫ (t : ℝ) in Q.l k..Q.h k, f (update x k t) = (∫ (x : E3) in cbox Q.l Q.h, f x) * (Q.h k - Q.l k)
  simp only [update_eq_self] at this
  --> this : ∫ (x : E3) in cbox Q.l Q.h, … = …
  unfold I A; rw [integral_div]; erw [this]; /-> ⊢ (∫ (x : E3) in cbox Q.l Q.h, f x) * (Q.h k - Q.l k) / Q.s = ∫ (x : E3) in cbox Q.l Q.h, f x -/ simp [h, Q.p.ne']
lemma line (k) (c : Continuous f) (d : Continuous g) (l : ∀ x, ∫ t in Q.l k..Q.l k + Q.s, f (update x k t) ≤ ∫ t in Q.l k..Q.l k + Q.s, g (update x k t)) : Q.I f ≤ Q.I g := by
  rw [← Q.IA c k, ← Q.IA d k]; /-> ⊢ Q.I (Q.A k f) ≤ Q.I (Q.A k g) -/ exact (Q.H _ (Q.Ac c k)).le (Q.H _ (Q.Ac d k)) fun x => div_le_div_of_nonneg_right (l x) Q.p.le
def Ind (k : Fin 3) (g : E3 → ℝ) := ∀ x t, g (update x k t) = g x
lemma ind0 (k f) : Ind k (Q.A k f) := fun x t => by simp [A]
lemma ind1 {k} (i : Ind k f) (j) : Ind k (Q.A j f) := by
  by_cases e : k = j
  --> e : k = j
  · subst e; /-> ⊢ Ind k (Q.A k f) -/ exact Q.ind0 _ _
  --> e : ¬k = j
  · intro x t; /-> x : Fin 3 → ℝ;  t : ℝ  ⊢ Q.A j f (update x k t) = Q.A j f x -/ simp only [A, update_comm e, i _ t]
lemma pyth (c : Continuous f) (d : Continuous g) {k} (i : Ind k g) : Q.I (fun x => (f x - g x)^2) = Q.I (fun x => f x^2) - Q.I (fun x => Q.A k f x^2) + Q.I fun x => (Q.A k f x - g x)^2 := by
  have a := Q.Ac c k
  --> a : Continuous (Q.A k f)
  have e : Q.I (fun x => Q.A k f x * g x) = Q.I fun x => f x * g x := by
    rw [← Q.IA (f := fun x => f x * g x) (by fun_prop) k]; congr 1; ext x; simp only [A, i x, intervalIntegral.integral_mul_const]; /-> x : E3  ⊢ (∫ (t : ℝ) in Q.l k..Q.l k + Q.s, f (update x k t)) / Q.s * g x = (∫ (t : ℝ) in Q.l k..Q.l k + Q.s, f (update x k t)) * g x / Q.s -/ ring
  exact ((((Q.H fun x => f x^2).sub (Q.H fun x => Q.A k f x^2)).add (Q.H fun x => (Q.A k f x - g x)^2)).add (((Q.H fun x => Q.A k f x * g x).sub (Q.H fun x => f x * g x)).cm 2)).eq (fun x => by ring) (by rw [e]; /-> ⊢ (… + Q.I fun x => (Q.A k f x - g x) ^ 2) = (((Q.I fun x => f x ^ 2) - Q.I fun x => Q.A k f x ^ 2) + Q.I fun x => (Q.A k f x - g x) ^ 2) + 2 * ((Q.I fun x => f x * g x) - Q.I fun x => f x * g x) -/ ring)
lemma Isq (f : E3 → ℝ) : 0 ≤ Q.I fun x => f x^2 := integral_nonneg fun _ => sq_nonneg _
def Near (k) (f : E3 → ℝ) (e : ℝ) := Continuous f ∧ ∃ g, Continuous g ∧ Ind k g ∧ Q.I (fun x => (f x - g x)^2) ≤ e
lemma nearA {k e} (n : Q.Near k f e) (j) : Q.Near k (Q.A j f) e := by
  obtain ⟨c, g, d, i, l⟩ := n
  --> c : Continuous f;  g : E3 → ℝ;  d : Continuous g;  i : Ind k g
  --> l : (Q.I fun x => (f x - g x) ^ 2) ≤ e
  refine ⟨Q.Ac c j, _, Q.Ac d j, Q.ind1 i j, ?_⟩
  --> ⊢ (Q.I fun x => (Q.A j f x - Q.A j g x) ^ 2) ≤ e
  have cd : Continuous fun x => f x - g x := by fun_prop
  have e x : Q.A j f x - Q.A j g x = Q.A j (fun x => f x - g x) x := by
    unfold A; /-> ⊢ (∫ (t : ℝ) in Q.l j..Q.l j + Q.s, f (update x j t)) / Q.s - (∫ (t : ℝ) in Q.l j..Q.l j + Q.s, g (update x j t)) / Q.s = (∫ (t : ℝ) in Q.l j..Q.l j + Q.s, (fun x => f x - g x) (update x j t)) / Q.s -/ rw [intervalIntegral.integral_sub, sub_div] <;> exact Continuous.intervalIntegrable (by fun_prop) _ _
  --> ⊢ (Q.I fun x => (Q.A j f x - Q.A j g x) ^ 2) ≤ e✝
  have := (Q.Isq _).trans_eq (Q.pyth cd (Q.Ac cd j) (Q.ind0 j _))
  --> this : 0 ≤ ((Q.I fun x => (f x - g x) ^ 2) - Q.I fun x => Q.A j (fun x => f x - g x) x ^ 2) + Q.I fun x => (Q.A j (fun x => f x - g x) x - Q.A j (fun x => f x - g x) x) ^ 2
  simp only [sub_self, Q.Ic] at this; simp only [e]; /-> this : 0 ≤ ((Q.I fun x => (f x - g x) ^ 2) - Q.I fun x => Q.A j (fun x => f x - g x) x ^ 2) + Q.s ^ 3 * 0 ^ 2  ⊢ (Q.I fun x => Q.A j (fun x => f x - g x) x ^ 2) ≤ e✝ -/ linarith
lemma nearB {k e} (n : Q.Near k f e) : Q.I (fun x => f x^2) ≤ Q.I (fun x => Q.A k f x^2) + e := by
  obtain ⟨c, g, d, i, l⟩ := n
  --> c : Continuous f;  g : E3 → ℝ;  d : Continuous g;  i : Ind k g
  --> l : (Q.I fun x => (f x - g x) ^ 2) ≤ e
  linarith [Q.pyth c d i, Q.Isq fun x => Q.A k f x - g x]
lemma der (s : Sm ax f) (x k t) : HasDerivAt (fun t => f (update x k t)) (Dv (ax k) f (update x k t)) t :=
  (s.d _).hasFDerivAt.comp_hasDerivAt t (hasDerivAt_update x k t)
def Wk (f : E3 → ℝ) (k) := Q.I fun x => (x k - Q.l k)*(Q.l k + Q.s - x k)/2 * Dv (ax k) f x^2
lemma poin (s : Sm ax f) {m} (hm : Q.I f = Q.s^3 * m) : Q.I (fun x => f x^2) - Q.s^3*m^2 ≤ ∑ k, Q.Wk f k := by
  have c := s.n.bd.c
  --> c : Continuous f
  have N k : Q.Near k f (Q.Wk f k) := by
    have a := Q.Ac c k
    --> a : Continuous (Q.A k f)
    have b := (s.p k).bd.c
    --> b : Continuous (Dv (ax k) f)
    refine ⟨c, _, a, Q.ind0 k f, Q.line k (by fun_prop) (by fun_prop) fun x => ?_⟩
    --> x : Fin 3 → ℝ
    --> ⊢ ∫ (t : ℝ) in Q.l k..Q.l k + Q.s, (f (update x k t) - Q.A k f (update x k t)) ^ 2 ≤ ∫ (t : ℝ) in Q.l k..Q.l k + Q.s, (update x k t k - Q.l k) * (Q.l k + Q.s - update x k t k) / 2 * Dv (ax k) f (update x k t) ^ 2
    simpa only [A, update_idem, update_self, add_sub_cancel_left] using poin1 (der s x k) (by fun_prop) (lt_add_of_pos_right (Q.l k) Q.p)
  have h2 := Q.nearB (Q.nearA (Q.nearA (N 2) 0) 1)
  --> h2 : (Q.I fun x => Q.A 1 (Q.A 0 f) x ^ 2) ≤ (Q.I fun x => Q.A 2 (Q.A 1 (Q.A 0 f)) x ^ 2) + Q.Wk f 2
  rw [← Q.IA c 0, ← Q.IA (Q.Ac c 0) 1, ← Q.IA (Q.Ac (Q.Ac c 0) 1) 2] at hm
  --> hm : Q.I (Q.A 2 (Q.A 1 (Q.A 0 f))) = Q.s ^ 3 * m
  obtain ⟨z, e⟩ : ∃ z, Q.A 2 (Q.A 1 (Q.A 0 f)) = fun _ => z := by
    have u (x : E3) a b c : update (update (update x 2 c) 1 b) 0 a = ![a,b,c] := by ext k; /-> k : Fin 3  ⊢ update (update (update x 2 c) 1 b) 0 a k = ![a, b, c] k -/ fin_cases k <;> simp
    unfold A; simp only [u]; /-> ⊢ ∃ z, (fun x => (∫ (t : ℝ) in Q.l 2..Q.l 2 + Q.s, (∫ (t_1 : ℝ) in Q.l 1..Q.l 1 + Q.s, (∫ (t_2 : ℝ) in Q.l 0..Q.l 0 + Q.s, f ![t_2, t_1, t]) / Q.s) / Q.s) / Q.s) = fun x => z -/ exact ⟨_, rfl⟩
  --> z : ℝ;  e : Q.A 2 (Q.A 1 (Q.A 0 f)) = fun x => z
  simp only [e, Q.Ic] at hm h2
  --> hm : Q.s ^ 3 * z = Q.s ^ 3 * m
  --> h2 : (Q.I fun x => Q.A 1 (Q.A 0 f) x ^ 2) ≤ Q.s ^ 3 * z ^ 2 + Q.Wk f 2
  obtain rfl := mul_left_cancel₀ (pow_pos Q.p 3).ne' hm
  --> hm : Q.s ^ 3 * z = Q.s ^ 3 * z  ⊢ (Q.I fun x => f x ^ 2) - Q.s ^ 3 * z ^ 2 ≤ ∑ k, Q.Wk f k
  rw [Fin.sum_univ_three]; /-> ⊢ (Q.I fun x => f x ^ 2) - Q.s ^ 3 * z ^ 2 ≤ Q.Wk f 0 + Q.Wk f 1 + Q.Wk f 2 -/ linarith [Q.nearB (N 0), Q.nearB (Q.nearA (N 1) 0)]
def Face (f : E3 → ℝ) (k) (z : ℝ) := ∫ x in cbox (update Q.l k 0) (update Q.h k 1), f (update x k z)
lemma face (c : Continuous f) (k z) : Q.I (fun x => f (update x k z)) = Q.s * Q.Face f k z := by
  have := box_sl Q.l Q.h (f := fun x => f (update x k z)) (by fun_prop) k (Q.o k) zero_le_one
  --> this : ∫ (x : E3) in cbox (update Q.l k 0) (update Q.h k 1), ∫ (t : ℝ) in Q.l k..Q.h k, f (update (update x k t) k z) = (∫ (x : E3) in cbox Q.l Q.h, f (update x k z)) * (1 - 0)
  simp only [update_idem, intervalIntegral.integral_const, smul_eq_mul, integral_const_mul, sub_zero, mul_one] at this
  --> this : (Q.h k - Q.l k) * ∫ (a : E3) in …, f (update a k z) = ∫ (a : E3) in cbox Q.l Q.h, f (update a k z)
  rw [I, ← this, Face]; congr 1; /-> ⊢ Q.h k - Q.l k = Q.s -/ simp [h]
lemma flux (s : Sm ax f) {m θ} (hm : Q.I f = Q.s^3 * m) (t0 : 0 ≤ θ) (t1 : θ < 1) (k) (a b : ℝ) :
    2*(b*Q.Face f k (Q.l k+Q.s) - a*Q.Face f k (Q.l k)) - 2*(b-a)*Q.s^2*m - Q.s^3*(1+2/3*(θ/(1-θ)))*(a^2+b^2)/2 + 8*θ/Q.s^2 * Q.Wk f k ≤ Q.I fun x => Dv (ax k) f x^2 := by
  have c := s.n.bd.c
  --> c : Continuous f
  have d := (s.p k).bd.c
  --> d : Continuous (Dv (ax k) f)
  have E := (((Q.H fun x => Dv (ax k) f x^2).sub ((Q.H fun x => (x k - Q.l k)*(Q.l k + Q.s - x k)/2 * Dv (ax k) f x^2).cm (8*θ/Q.s^2))).add
    (((((Q.H f).cm (b-a)).sub ((Q.H fun x => f (update x k (Q.l k+Q.s))).cm b)).add ((Q.H fun x => f (update x k (Q.l k))).cm a)).cm (2/Q.s))).e
  have := le_of_le_of_eq (Q.line k (f := fun _ => -((1+2/3*(θ/(1-θ)))*(a^2+b^2)/2)) (by fun_prop) (by fun_prop) fun x => by
    --> x : Fin 3 → ℝ
    --> ⊢ ∫ (t : ℝ) in Q.l k..Q.l k + Q.s, -((1 + 2 / 3 * (θ / (1 - θ))) * (a ^ 2 + b ^ 2) / 2) ≤ ∫ (t : ℝ) in Q.l k..Q.l k + Q.s, Dv (ax k) f (update x k t) ^ 2 - 8 * θ / Q.s ^ 2 * ((update x k t k - Q.l k) * (Q.l k + Q.s - update x k t k) / 2 * Dv (ax k) f (update x k t) ^ 2) + 2 / Q.s * ((b - a) * f (update x k t) - b * f (update (update x k t) k (Q.l k + Q.s)) + a * f (update (update x k t) k (Q.l k)))
    simpa only [update_idem, update_self, intervalIntegral.integral_const, add_sub_cancel_left, smul_eq_mul] using flux1 (der s x k) (by fun_prop) (Q.l k) a b Q.p t0 t1) E
  --> this : (Q.I fun x => -((1 + 2 / 3 * (θ / (1 - θ))) * (a ^ 2 + b ^ 2) / 2)) ≤ ((Q.I fun x => Dv (ax k) f x ^ 2) - 8 * θ / Q.s ^ 2 * Q.I fun x => (x k - Q.l k) * (Q.l k + Q.s - x k) / 2 * Dv (ax k) f x ^ 2) + 2 / Q.s * (((b - a) * Q.I f - b * Q.I fun x => f (update x k (Q.l k + Q.s))) + a * Q.I fun x => f (update x k (Q.l k)))
  rw [Q.Ic, Q.face c, Q.face c, hm] at this
  --> this : Q.s ^ 3 * … ≤ … + 2 / Q.s * ((b - a) * (Q.s ^ 3 * m) - b * (Q.s * Q.Face f k (Q.l k + Q.s)) + a * (Q.s * Q.Face f k (Q.l k)))
  unfold Wk; /-> ⊢ (… + 8 * θ / Q.s ^ 2 * Q.I fun x => (x k - Q.l k) * (Q.l k + Q.s - x k) / 2 * Dv (ax k) f x ^ 2) ≤ Q.I fun x => Dv (ax k) f x ^ 2 -/ linear_combination this + 2*((b-a)*Q.s^2*m - b*Q.Face f k (Q.l k+Q.s) + a*Q.Face f k (Q.l k)) * mul_inv_cancel₀ Q.p.ne'
lemma pot {V l : E3 → ℝ} (c : Continuous f) (cV : Continuous V) (cl : Continuous l) {m β w U : ℝ} (hm : Q.I f = Q.s^3 * m) (U0 : 0 < U) (w0 : w ≤ β)
    (Ws : (Fin 3 → Fin 4) → ℝ) (h1 : ∀ j, Ws j < β) (h2 : (β-w) * ∑ j, 1/(β-Ws j) ≤ 64)
    (h3 : ∀ j (x : E3), (∀ k, Q.l k + (j k).val*(Q.s/4) ≤ x k ∧ x k ≤ Q.l k + (j k).val*(Q.s/4) + Q.s/4) → V x ≤ Ws j) :
    Q.I (fun x => V x * f x^2) - 2 * Q.I (fun x => l x * f x) ≤ (β+U) * (Q.I (fun x => f x^2) - Q.s^3*m^2) + w*Q.s^3*m^2 - 2*m*Q.I l + (Q.I (fun x => l x^2) - Q.I l^2/Q.s^3)/U := by
  have p := Q.p
  --> p : 0 < Q.s
  let S (j : Fin 3 → Fin 4) : Cube := ⟨fun k => Q.l k + (j k).val*(Q.s/4), Q.s/4, by positivity⟩
  have nn j : 0 ≤ ((β-w)*m)^2 * (1/(β-Ws j)) := by have := sub_pos.2 (h1 j); /-> this : 0 < β - Ws j -/ positivity
  have E := ((((Q.H f).cm (2*((β-w)*m))).sub ((Q.H fun x => f x^2).cm β)).add (Q.H fun x => V x * f x^2)).e
  --> E : ∫ (x : E3) in cbox Q.l Q.h, 2 * ((β - w) * m) * f x - β * f x ^ 2 + V x * f x ^ 2 = (2 * ((β - w) * m) * Q.I f - β * Q.I fun x => f x ^ 2) + Q.I fun x => V x * f x ^ 2
  have A := ((hB' Q.l Q.h (by fun_prop)).cg (fun _ => rfl) E.symm).le (HI.sum univ fun j _ => hB' (S j).l (S j).h (continuous_const (y := ((β-w)*m)^2 * (1/(β-Ws j))))) fun x => by
    --> x : E3
    --> ⊢ (cbox Q.l Q.h).indicator (fun x => 2 * ((β - w) * m) * f x - β * f x ^ 2 + V x * f x ^ 2) x ≤ ∑ i, (cbox (S i).l (S i).h).indicator (fun x => ((β - w) * m) ^ 2 * (1 / (β - Ws i))) x
    have n j := Set.indicator_nonneg (s := cbox (S j).l (S j).h) (fun _ _ => nn j) x
    --> n : ∀ (j : Fin 3 → Fin 4), 0 ≤ (cbox (S j).l (S j).h).indicator (fun x => ((β - w) * m) ^ 2 * (1 / (β - Ws j))) x
    by_cases hx : x ∈ cbox Q.l Q.h
    --> hx : x ∈ cbox Q.l Q.h
    · have : ∀ k, ∃ j : Fin 4, Q.l k + j.val*(Q.s/4) < x k ∧ x k ≤ Q.l k + j.val*(Q.s/4) + Q.s/4 := fun k => by
        --> k : Fin 3  ⊢ ∃ j, Q.l k + ↑↑j * (Q.s / 4) < x k ∧ x k ≤ Q.l k + ↑↑j * (Q.s / 4) + Q.s / 4
        have : Q.l k < x k ∧ x k ≤ Q.l k + Q.s := mem_box.1 hx k
        clear * - this; simp [Fin.exists_fin_succ]; /-> ⊢ Q.l k < x k ∧ x k ≤ Q.l k + Q.s / 4 ∨ Q.l k + Q.s / 4 < x k ∧ x k ≤ Q.l k + Q.s / 4 + Q.s / 4 ∨ Q.l k + (1 + 1) * (Q.s / 4) < x k ∧ x k ≤ Q.l k + (1 + 1) * (Q.s / 4) + Q.s / 4 ∨ Q.l k + (1 + 1 + 1) * (Q.s / 4) < x k ∧ x k ≤ Q.l k + (1 + 1 + 1) * (Q.s / 4) + Q.s / 4 -/ grind
      choose j hj using this
      --> j : Fin 3 → Fin 4
      --> hj : ∀ (k : Fin 3), Q.l k + ↑↑(j k) * (Q.s / 4) < x k ∧ x k ≤ Q.l k + ↑↑(j k) * (Q.s / 4) + Q.s / 4
      refine le_trans ?_ (single_le_sum (fun j _ => n j) (mem_univ j))
      --> ⊢ … ≤ (cbox (S j).l (S j).h).indicator (fun x => ((β - w) * m) ^ 2 * (1 / (β - Ws j))) x
      rw [Set.indicator_of_mem hx, Set.indicator_of_mem (show x ∈ cbox (S j).l (S j).h from mem_box.2 hj)]
      --> ⊢ 2 * ((β - w) * m) * f x - β * f x ^ 2 + V x * f x ^ 2 ≤ ((β - w) * m) ^ 2 * (1 / (β - Ws j))
      have v := mul_le_mul_of_nonneg_right (h3 j x fun k => ⟨(hj k).1.le, (hj k).2⟩) (sq_nonneg (f x))
      --> v : V x * f x ^ 2 ≤ Ws j * f x ^ 2
      have := two_mul_le_add_mul_sq (a := f x) (b := (β-w)*m) (sub_pos.2 (h1 j))
      --> this : 2 * f x * ((β - w) * m) ≤ (β - Ws j) * f x ^ 2 + (β - Ws j)⁻¹ * ((β - w) * m) ^ 2
      linear_combination v + this
    --> hx : x ∉ cbox Q.l Q.h
    · rw [Set.indicator_of_notMem hx]; /-> ⊢ 0 ≤ ∑ i, (cbox (S i).l (S i).h).indicator (fun x => ((β - w) * m) ^ 2 * (1 / (β - Ws i))) x -/ exact sum_nonneg fun j _ => n j
  --> A : ((2 * ((β - w) * m) * Q.I f - β * Q.I fun x => f x ^ 2) + Q.I fun x => V x * f x ^ 2) ≤ ∑ i, ∫ (x : E3) in cbox (S i).l (S i).h, ((β - w) * m) ^ 2 * (1 / (β - Ws i))
  have e j c : ∫ _ in cbox (S j).l (S j).h, c = (Q.s/4)^3 * c := (S j).Ic c
  --> e : ∀ (j : Fin 3 → Fin 4) (c : ℝ), ∫ (x : E3) in cbox (S j).l (S j).h, c = (Q.s / 4) ^ 3 * c
  simp only [e, ← mul_sum, hm] at A
  --> A : ((2 * ((β - w) * m) * (Q.s ^ 3 * m) - β * Q.I fun x => f x ^ 2) + Q.I fun x => V x * f x ^ 2) ≤ (Q.s / 4) ^ 3 * (((β - w) * m) ^ 2 * ∑ i, 1 / (β - Ws i))
  have A2 := mul_le_mul_of_nonneg_left h2 (show 0 ≤ (Q.s/4)^3*m^2*(β-w) by have := sub_nonneg.2 w0; /-> this : 0 ≤ β - w -/ positivity)
  --> A2 : (Q.s / 4) ^ 3 * m ^ 2 * (β - w) * ((β - w) * ∑ j, 1 / (β - Ws j)) ≤ (Q.s / 4) ^ 3 * m ^ 2 * (β - w) * 64
  obtain ⟨z, hz⟩ : ∃ z, Q.I l = Q.s^3 * z := ⟨Q.I l/Q.s^3, by field_simp⟩
  have B := (Q.Isq fun x => U*(f x-m)+(l x-z)).trans_eq ((((((((Q.H fun x => f x^2).cm (U^2)).add (Q.H fun x => l x^2)).add ((Q.H fun x => l x * f x).cm (2*U))).sub ((Q.H f).cm (2*U*(U*m+z)))).sub ((Q.H l).cm (2*(U*m+z)))).add (Q.H fun _ => (U*m+z)^2)).eq (fun x => by ring) rfl)
  --> B : 0 ≤ (((U ^ 2 * Q.I fun x => f x ^ 2) + Q.I fun x => l x ^ 2) + 2 * U * Q.I fun x => l x * f x) - 2 * U * (U * m + z) * Q.I f - 2 * (U * m + z) * Q.I l + Q.I fun x => (U * m + z) ^ 2
  rw [Q.Ic, hm, hz] at B
  --> B : 0 ≤ … - 2 * U * (U * m + z) * (Q.s ^ 3 * m) - 2 * (U * m + z) * (Q.s ^ 3 * z) + Q.s ^ 3 * (U * m + z) ^ 2
  have : 2*m*Q.I l - 2 * Q.I (fun x => l x * f x) - U * (Q.I (fun x => f x^2) - Q.s^3*m^2) ≤ (Q.I (fun x => l x^2) - Q.I l^2/Q.s^3)/U := by
    rw [le_div_iff₀ U0, hz, show (Q.s^3*z)^2/Q.s^3 = Q.s^3*z^2 by field_simp]; /-> ⊢ ((2 * m * (Q.s ^ 3 * z) - 2 * Q.I fun x => l x * f x) - …) * U ≤ (Q.I fun x => l x ^ 2) - Q.s ^ 3 * z ^ 2 -/ linarith
  linarith
end Cube
def bit (c k : ℕ) : ℕ := c / 2^k % 2
def sgn (c : ℕ) : ℝ := if (bit c 0 + bit c 1 + bit c 2) % 2 = 1 then 1 else -1
lemma corners (L l : E3) (s : E3) (a : ∀ k, L k ≤ l k) (b : ∀ k, 0 ≤ s k) {f : E3 → ℝ} (cf : Continuous f) :
    ∫ x in cbox l (fun k => l k + s k), f x = ∑ c ∈ range 8, sgn c * ∫ x in cbox L (fun k => l k + bit c k * s k), f x := by
  rw [← (hB' _ _ cf).e]
  --> ⊢ ∫ (x : E3), (cbox l fun k => l k + s k).indicator f x = …
  refine (HI.sum (range 8) fun c _ => (hB' L (fun k => l k + bit c k * s k) cf).cm (sgn c)).eq (fun x => ?_) rfl
  --> x : E3  ⊢ … = ∑ i ∈ range 8, sgn i * (cbox L fun k => l k + ↑(bit i ↑k) * s k).indicator f x
  let χ k (a b : ℝ) : ℝ := if a < x k ∧ x k ≤ b then 1 else 0
  have e l h : (cbox l h).indicator f x = (∏ k, χ k (l k) (h k)) * f x := by classical simp [χ, prod_boole, Set.indicator_apply, mem_box]
  have d k : χ k (l k) (l k + s k) = χ k (L k) (l k + s k) - χ k (L k) (l k) := by have := a k; have := b k; simp only [χ]; clear e; /-> this✝ : L k ≤ l k;  this : 0 ≤ s k  ⊢ (if l k < x k ∧ x k ≤ l k + s k then 1 else 0) = (if L k < x k ∧ x k ≤ l k + s k then 1 else 0) - if L k < x k ∧ x k ≤ l k then 1 else 0 -/ grind
  simp only [e, d]; clear_value χ
  --> ⊢ (∏ x, (χ x (L x) (l x + s x) - χ x (L x) (l x))) * f x = ∑ x_1 ∈ range 8, sgn x_1 * ((∏ k, χ k (L k) (l k + ↑(bit x_1 ↑k) * s k)) * f x)
  simp [sum_range_succ, Fin.prod_univ_three, sgn, bit]; ring
lemma face_corners (Q : Cube) (L : E3) (a : ∀ k, L k ≤ Q.l k) {f : E3 → ℝ} (cf : Continuous f) (k : Fin 3) (J : ℕ → ℝ) :
    J 1 * Q.Face f k (Q.l k + Q.s) - J 0 * Q.Face f k (Q.l k) =
    ∑ c ∈ range 8, sgn c * (J (bit c k) * ∫ x in cbox (update L k 0) (update (fun k : Fin 3 => Q.l k + bit c k * Q.s) k 1), f (update x k (Q.l k + bit c k * Q.s))) := by
  let G z a b c := ∫ x in cbox (update L k 0) ![a,b,c], f (update x k z)
  have e z h : ∫ x in cbox (update L k 0) h, f (update x k z) = G z (h 0) (h 1) (h 2) := by
    simp only [G]; congr 3; ext j; /-> j : Fin 3  ⊢ h j = ![h 0, h 1, h 2] j -/ fin_cases j <;> rfl
  have Z z a b c (h : ![a,b,c] k = 0) : G z a b c = 0 := by
    have : cbox (update L k 0) ![a,b,c] = ∅ := Set.univ_pi_eq_empty (i := k) (by simp [h])
    simp [G, this]
  have F z : Q.Face f k z = _ := Eq.trans (by unfold Cube.Face; congr 3; ext j; /-> z : ℝ;  j : Fin 3  ⊢ update Q.h k 1 j = update Q.l k 0 j + update (fun x => Q.s) k 1 j -/ by_cases h : j = k <;> simp [h, Cube.h])
    (corners (update L k 0) (update Q.l k 0) (update (fun _ => Q.s) k 1) (fun j => by by_cases h : j = k <;> simp [h, a]) (fun j => by by_cases h : j = k <;> simp [h, Q.p.le]) (f := fun x => f (update x k z)) (by fun_prop))
  --> F : ∀ (z : ℝ), Q.Face f k z = ∑ c ∈ range 8, sgn c * ∫ (x : E3) in cbox (update L k 0) fun k_1 => update Q.l k 0 k_1 + ↑(bit c ↑k_1) * update (fun x => Q.s) k 1 k_1, f (update x k z)
  simp only [F, e]; clear F e; clear_value G
  fin_cases k
  --> Z : ∀ (z a b c : ℝ), ![a, b, c] ((fun i => i) ⟨0, ⋯⟩) = 0 → G z a b c = 0  ⊢ (long)
  · simp [sum_range_succ, sgn, bit, fun z a b => Z z 0 a b rfl]; ring
  --> Z : ∀ (z a b c : ℝ), ![a, b, c] ((fun i => i) ⟨1, ⋯⟩) = 0 → G z a b c = 0  ⊢ (long)
  · simp [sum_range_succ, sgn, bit, fun z a b => Z z a 0 b rfl]; ring
  --> Z : ∀ (z a b c : ℝ), ![a, b, c] ((fun i => i) ⟨2, ⋯⟩) = 0 → G z a b c = 0  ⊢ (long)
  · simp [sum_range_succ, sgn, bit, fun z a b => Z z a b 0 rfl]; ring
end Boxes
def Facts.gs (h : Facts) := h.1
def Facts.hgs (h : Facts) := h.2.1
def Facts.cellW (h : Facts) := h.2.2.1
def Facts.tailW (h : Facts) := h.2.2.2.1
def Facts.cellR (h : Facts) := h.2.2.2.2.1
def Facts.tailR (h : Facts) := h.2.2.2.2.2.1
def Facts.cellV (h : Facts) := h.2.2.2.2.2.2.1
def Facts.tailV (h : Facts) := h.2.2.2.2.2.2.2.1
def Facts.upper (h : Facts) := h.2.2.2.2.2.2.2.2.1
def Facts.chunk (h : Facts) := h.2.2.2.2.2.2.2.2.2.1
def Facts.st2 (h : Facts) := h.2.2.2.2.2.2.2.2.2.2.1
def Facts.sizes (h : Facts) := h.2.2.2.2.2.2.2.2.2.2.2.1
def Facts.mate (h : Facts) := h.2.2.2.2.2.2.2.2.2.2.2.2.1
def Facts.ivs (h : Facts) := h.2.2.2.2.2.2.2.2.2.2.2.2.2.1
def Facts.big (h : Facts) := h.2.2.2.2.2.2.2.2.2.2.2.2.2.2.1
def Facts.outer (h : Facts) := h.2.2.2.2.2.2.2.2.2.2.2.2.2.2.2.1
def Facts.cells (h : Facts) := h.2.2.2.2.2.2.2.2.2.2.2.2.2.2.2.2.1
def Facts.fluct (h : Facts) := h.2.2.2.2.2.2.2.2.2.2.2.2.2.2.2.2.2.1
def Facts.fv (h : Facts) := h.2.2.2.2.2.2.2.2.2.2.2.2.2.2.2.2.2.2.1
def Facts.trap (h : Facts) := h.2.2.2.2.2.2.2.2.2.2.2.2.2.2.2.2.2.2.2.1
def Facts.baz0 (h : Facts) := h.2.2.2.2.2.2.2.2.2.2.2.2.2.2.2.2.2.2.2.2.1
def Facts.baz1 (h : Facts) := h.2.2.2.2.2.2.2.2.2.2.2.2.2.2.2.2.2.2.2.2.2.1
def Facts.baz2 (h : Facts) := h.2.2.2.2.2.2.2.2.2.2.2.2.2.2.2.2.2.2.2.2.2.2.1
def Facts.last (h : Facts) := h.2.2.2.2.2.2.2.2.2.2.2.2.2.2.2.2.2.2.2.2.2.2.2.1
def Facts.lower (h : Facts) := h.2.2.2.2.2.2.2.2.2.2.2.2.2.2.2.2.2.2.2.2.2.2.2.2.1
section Top
open Numerics
def NP (a : ℕ) : E3 := pt (Rn a)
lemma ae_nuc (i : Fin 28) (y : E3) : ∀ᵐ x : Cf, 0 < r2 (x i) y := (Measure.tendsto_eval_ae_ae (μ := fun _ : Fin 28 => (volume : Measure E3)) (i := i)).eventually (ae_r2 y)
lemma ae_pair {i j : Fin 28} (n : i ≠ j) : ∀ᵐ x : Cf, 0 < r2 (x i) (x j) := by
  let L (i : Fin 28) : Cf →ₗ[ℝ] ℝ := (LinearMap.proj (φ := fun _ : Fin 3 => ℝ) 0).comp (LinearMap.proj (φ := fun _ => E3) i)
  have := Measure.addHaar_submodule volume (LinearMap.eqLocus (L i) (L j)) fun h => by
    --> h : (L i).eqLocus (L j) = ⊤  ⊢ False
    have : (Pi.single i 1 : Cf) ∈ LinearMap.eqLocus (L i) (L j) := h ▸ Submodule.mem_top
    simp [L, n.symm] at this
  --> this : volume ↑((L i).eqLocus (L j)) = 0
  exact (measure_eq_zero_iff_ae_notMem.1 this).mono fun x h => r2_pos h
def Ki (f : Cf → ℝ) (i) := (∑ k, ∫ x, Dv (av (i,k)) f x^2) / 2
lemma KE_eq (f) : KE f = ∑ i, Ki f i := by simp only [KE, Ki, Fintype.sum_prod_type, sum_div]
lemma hardy2 {f} (s : Sm av f) {i j : Fin 28} (n : i ≠ j) : Integrable (fun x : Cf => (r2 (x i) (x j))⁻¹ * f x^2) ∧ ∫ x : Cf, (r2 (x i) (x j))⁻¹ * f x^2 ≤ 8 * Ki f i := by
  have := hardy (v := fun k => av (i,k)) ⟨s.d, s.n, fun _ => s.p _⟩ (fun k x => x i k - x j k) (by fun_prop) (by intro j k x t; simp [av, ax, Pi.single_apply, n.symm]; ring) (ae_pair n)
  --> this : Integrable (fun x => (∑ k, (x i k - x j k) ^ 2)⁻¹ * f x ^ 2) volume ∧ ∫ (x : Cf), (∑ k, (x i k - x j k) ^ 2)⁻¹ * f x ^ 2 ≤ 4 * ∑ k, ∫ (x : Cf), Dv (av (i, k)) f x ^ 2
  exact ⟨this.1, this.2.trans (by unfold Ki; /-> ⊢ 4 * ∑ k, ∫ (x : Cf), Dv (av (i, k)) f x ^ 2 ≤ 8 * ((∑ k, ∫ (x : Cf), Dv (av (i, k)) f x ^ 2) / 2) -/ linarith)⟩
def Vee (f : Cf → ℝ) (i j) := ∫ x : Cf, (√(r2 (x i) (x j)))⁻¹ * f x^2
def Vn (y : E3) := ∑ a ∈ range 6, Zn a * (√(r2 y (NP a)))⁻¹
def Ven (f : Cf → ℝ) (i) := ∫ x : Cf, Vn (x i) * f x^2
lemma hee {f} (s : Sm av f) {i j : Fin 28} (n : i ≠ j) : HI volume (fun x : Cf => (√(r2 (x i) (x j)))⁻¹ * f x^2) (Vee f i j) :=
  hi (coul_int s.n (by unfold r2; fun_prop) (fun _ => r2_nn _ _) (hardy2 s n).1)
lemma hen {f} (s : Sm av f) (i : Fin 28) : HI volume (fun x : Cf => Vn (x i) * f x^2) (Ven f i) := by
  refine hi ?_; simp only [Vn, sum_mul, mul_assoc]
  --> ⊢ Integrable (fun x => ∑ x_1 ∈ range 6, Zn x_1 * ((√(r2 (x i) (NP x_1)))⁻¹ * f x ^ 2)) volume
  refine integrable_finset_sum _ fun a _ => (coul_int s.n (by unfold r2; fun_prop) (fun _ => r2_nn _ _) ?_).const_mul _
  --> a : ℕ;  x✝ : a ∈ range 6  ⊢ Integrable (fun x => (r2 (x i) (NP a))⁻¹ * f x ^ 2) volume
  exact (hardy (v := fun k => av (i,k)) ⟨s.d, s.n, fun _ => s.p _⟩ (fun k x => x i k - NP a k) (by fun_prop) (by intro j k x t; simp [av, ax, Pi.single_apply]; ring) (ae_nuc i _)).1
lemma HI.od {F : Fin 28 → Fin 28 → Cf → ℝ} {a : Fin 28 → Fin 28 → ℝ} {f : Cf → ℝ} (h : ∀ i j, i ≠ j → HI volume (fun x => F i j x * f x) (a i j)) :
    HI volume (fun x => od (fun i j => F i j x) * f x) (od a) :=
  (HI.sum univ fun i _ => HI.sum (univ.erase i) fun j k => h i j (ne_of_mem_erase k).symm).cg (fun x => by simp only [_root_.od, sum_mul]) rfl
lemma HI.sm {X ι} [MeasureSpace X] (s : Finset ι) {F : ι → X → ℝ} {a : ι → ℝ} {f : X → ℝ} (h : ∀ i, HI volume (fun x => F i x * f x) (a i)) :
    HI volume (fun x => (∑ i ∈ s, F i x) * f x) (∑ i ∈ s, a i) := (HI.sum s fun i _ => h i).cg (fun _ => sum_mul ..) rfl
def En (f : Cf → ℝ) := KE f + (1/2 * od (Vee f) - ∑ i, Ven f i + Enuc * ∫ x, f x^2)
lemma Dn_eq (a b) : Dn a b = r2 (NP a) (NP b) := by rw [r2, Fin.sum_univ_three]; /-> ⊢ Dn a b = (NP a 0 - NP b 0) ^ 2 + (NP a 1 - NP b 1) ^ 2 + (NP a 2 - NP b 2) ^ 2 -/ rfl
lemma nrm (x y : Space) : ‖x - y‖ = √(r2 x.ofLp y.ofLp) := by simp [EuclideanSpace.norm_eq, r2]
def eC : Cf ≃L[ℝ] (Fin 28 → Space) := ContinuousLinearEquiv.piCongrRight fun _ => (EuclideanSpace.equiv (Fin 3) ℝ).symm
lemma eC_int (F : (Fin 28 → Space) → ℝ) : ∫ x, F x = ∫ x, F (eC x) :=
  ((volume_preserving_pi fun _ : Fin 28 => PiLp.volume_preserving_toLp (Fin 3)).integral_comp eC.toHomeomorph.measurableEmbedding F).symm
lemma nuc_eq : nuclei = (List.range 6).map fun a => (Zn a, WithLp.toLp 2 (NP a)) := by
  have e a : NP a = ![Rn a 0, Rn a 1, Rn a 2] := by ext k; /-> k : Fin 3  ⊢ NP a k = ![Rn a 0, Rn a 1, Rn a 2] k -/ fin_cases k <;> rfl
  simp [nuclei, List.range_succ, e, Zn, Rn, Sel]; /-> ⊢ 1 = 1.0 -/ norm_num
lemma pot_eq (x : Cf) : (molecule 28 14 nuclei).potential (eC x) = 1/2 * od (fun i j => (√(r2 (x i) (x j)))⁻¹) - ∑ i, Vn (x i) + Enuc := by
  have e i : (eC x i).ofLp = x i := rfl
  simp only [molecule, coulomb, sum_sub_distrib]
  --> ⊢ ∑ x_1, ∑ j < x_1, 1 / ‖eC x x_1 - eC x j‖ - ∑ x_1, (List.map (fun n => n.1 / ‖eC x x_1 - n.2‖) nuclei).sum + nuclearRepulsion nuclei = …
  refine congrArg₂ _ (congrArg₂ _ ?_ (sum_congr rfl fun i _ => ?_)) ?_
  --> ⊢ ∑ x_1, ∑ j < x_1, 1 / ‖eC x x_1 - eC x j‖ = 1 / 2 * od fun i j => (√(r2 (x i) (x j)))⁻¹
  · simp only [nrm, e, one_div]
    --> ⊢ ∑ x_1, ∑ x_2 < x_1, (√(r2 (x x_1) (x x_2)))⁻¹ = 2⁻¹ * od fun i j => (√(r2 (x i) (x j)))⁻¹
    have (F : Fin 28 → Fin 28 → ℝ) (s : ∀ i j, F i j = F j i) : ∑ i, ∑ j ∈ Iio i, F i j = 2⁻¹ * od F := by
      have a (i : Fin 28) : univ.erase i = Iio i ∪ Ioi i := by ext; /-> ⊢ a✝ ∈ univ.erase i ↔ a✝ ∈ Iio i ∪ Ioi i -/ simp
      have b : ∑ i, ∑ j ∈ Ioi i, F i j = ∑ j, ∑ i ∈ Iio j, F j i := (sum_comm' (by simp)).trans (sum_congr rfl fun _ _ => sum_congr rfl fun _ _ => s _ _)
      simp only [od, a, sum_union (disjoint_Ioi_Iio _).symm, sum_add_distrib, b]; /-> ⊢ ∑ i, ∑ j < i, F i j = 2⁻¹ * (∑ i, ∑ j < i, F i j + ∑ i, ∑ j < i, F i j) -/ ring
    exact this _ fun i j => by rw [r2_comm]
  --> i : Fin 28;  x✝ : i ∈ univ  ⊢ (List.map (fun n => n.1 / ‖eC x i - n.2‖) nuclei).sum = Vn (x i)
  · simp [nuc_eq, List.range_succ, Vn, sum_range_succ, nrm, e]; /-> ⊢ Zn 0 / √(r2 (x i) (NP 0)) + (Zn 1 / √(r2 (x i) (NP 1)) + (Zn 2 / √(r2 (x i) (NP 2)) + (Zn 3 / √(r2 (x i) (NP 3)) + (Zn 4 / √(r2 (x i) (NP 4)) + Zn 5 / √(r2 (x i) (NP 5)))))) = Zn 0 * (√(r2 (x i) (NP 0)))⁻¹ + Zn 1 * (√(r2 (x i) (NP 1)))⁻¹ + Zn 2 * (√(r2 (x i) (NP 2)))⁻¹ + Zn 3 * (√(r2 (x i) (NP 3)))⁻¹ + Zn 4 * (√(r2 (x i) (NP 4)))⁻¹ + Zn 5 * (√(r2 (x i) (NP 5)))⁻¹ -/ ring
  --> ⊢ nuclearRepulsion nuclei = Enuc
  · simp [nuc_eq, List.range_succ, nuclearRepulsion, Enuc, sum_range_succ, nrm, Dn_eq]; ring
lemma en_eq {ψ} (c : ContDiff ℝ (⊤ : ℕ∞) ψ) (k : HasCompactSupport ψ) : (molecule 28 14 nuclei).energy ψ = En (ψ ∘ eC) := by
  have s : Sm av (ψ ∘ eC) := Sm.cs av (c.comp eC.contDiff) (k.comp_homeomorph eC.toHomeomorph)
  rw [Particles.energy, eC_int]
  --> ⊢ ∫ (x : Cf), kinetic (molecule 28 14 nuclei).mass ψ (eC x) + (molecule 28 14 nuclei).potential (eC x) * ψ (eC x) ^ 2 = En (ψ ∘ ⇑eC)
  refine (((HI.sum univ fun p _ => (s.p p).sq.h).cm (1/2)).add ((((HI.od fun i j => hee s).cm (1/2)).sub (HI.sm univ (hen s))).add (s.n.sq.h.cm Enuc))).eq (fun x => ?_) (by unfold En KE; /-> ⊢ (∑ p, ∫ (x : Cf), Dv (av p) (ψ ∘ ⇑eC) x ^ 2) / 2 + (1 / 2 * od (Vee (ψ ∘ ⇑eC)) - ∑ i, Ven (ψ ∘ ⇑eC) i + Enuc * ∫ (x : Cf), (ψ ∘ ⇑eC) x ^ 2) = (1 / 2 * ∑ i, ∫ (x : Cf), Dv (av i) (ψ ∘ ⇑eC) x ^ 2) + (1 / 2 * od (Vee (ψ ∘ ⇑eC)) - ∑ i, Ven (ψ ∘ ⇑eC) i + Enuc * ∫ (x : Cf), (ψ ∘ ⇑eC) x ^ 2) -/ ring)
  --> x : Cf
  --> ⊢ … = 1 / 2 * ∑ i, Dv (av i) (ψ ∘ ⇑eC) x ^ 2 + (1 / 2 * ((od fun i j => (√(r2 (x i) (x j)))⁻¹) * (ψ ∘ ⇑eC) x ^ 2) - (∑ i, Vn (x i)) * (ψ ∘ ⇑eC) x ^ 2 + Enuc * (ψ ∘ ⇑eC) x ^ 2)
  refine congrArg₂ _ ?_ (by rw [pot_eq, Function.comp]; /-> ⊢ ((1 / 2 * od fun i j => (√(r2 (x i) (x j)))⁻¹) - ∑ i, Vn (x i) + Enuc) * ψ (eC x) ^ 2 = 1 / 2 * (… * ψ (eC x) ^ 2) - (∑ i, Vn (x i)) * ψ (eC x) ^ 2 + Enuc * ψ (eC x) ^ 2 -/ ring)
  --> ⊢ kinetic (molecule 28 14 nuclei).mass ψ (eC x) = 1 / 2 * ∑ i, Dv (av i) (ψ ∘ ⇑eC) x ^ 2
  simp only [kinetic, Fintype.sum_prod_type, mul_sum]; refine sum_congr rfl fun i _ => sum_congr rfl fun k _ => ?_
  --> i : Fin 28;  x✝¹ : i ∈ univ;  k : Fin 3;  x✝ : k ∈ univ
  --> ⊢ (fderiv ℝ ψ (eC x)) (Pi.single i (EuclideanSpace.single k 1)) ^ 2 / (2 * (molecule 28 14 nuclei).mass i) = 1 / 2 * Dv (av (i, k)) (ψ ∘ ⇑eC) x ^ 2
  have : eC (av (i,k)) = Pi.single i (EuclideanSpace.single k 1) := by
    funext j; show WithLp.toLp 2 (av (i,k) j) = _
    --> j : Fin 28  ⊢ WithLp.toLp 2 (av (i, k) j) = Pi.single i (EuclideanSpace.single k 1) j
    by_cases h : j = i <;> simp [av, ax, h]
  rw [Dv, eC.comp_right_fderiv]; simp [this, molecule]; /-> ⊢ … / 2 = 2⁻¹ * (fderiv ℝ ψ (eC x)) (Pi.single i (EuclideanSpace.single k 1)) ^ 2 -/ ring
lemma top {lo : ℝ} (l0 : lo ≤ 0) (H : ∀ f, ContDiff ℝ (⊤ : ℕ∞) f → HasCompactSupport f → Anti f → ∫ x, f x^2 = 1 → lo ≤ En f) :
    lo ≤ quantity ∧ ∀ f, ContDiff ℝ (⊤ : ℕ∞) f → HasCompactSupport f → Anti f → quantity * ∫ x, f x^2 ≤ En f := by
  have B : lo ∈ lowerBounds ((molecule 28 14 nuclei).energy '' {ψ | (molecule 28 14 nuclei).IsState ψ}) := by
    rintro _ ⟨ψ, ⟨c, k, a, n⟩, rfl⟩
    --> ψ : (Fin 28 → Space) → ℝ;  c : ContDiff ℝ (↑⊤) ψ;  k : HasCompactSupport ψ
    --> a : (molecule 28 14 nuclei).Allowed ψ;  n : ∫ (x : Fin 28 → Space), ψ x ^ 2 = 1
    --> ⊢ lo ≤ (molecule 28 14 nuclei).energy ψ
    rw [en_eq c k]
    --> ⊢ lo ≤ En (ψ ∘ ⇑eC)
    exact H _ (c.comp eC.contDiff) (k.comp_homeomorph eC.toHomeomorph) (fun i j n s => funext fun x => a i j n s (eC x)) ((eC_int _).symm.trans n)
  refine ⟨Real.le_sInf B l0, fun f c k a => ?_⟩
  --> f : Cf → ℝ;  c : ContDiff ℝ (↑⊤) f;  k : HasCompactSupport f;  a : Anti f
  have s := Sm.cs av c k
  --> s : Sm av f
  have S (t : ℝ) : En (fun x => t * f x) = t^2 * En f := by
    have d v x : Dv v (fun x => t * f x) x = t * Dv v f x := (Dv_line (s.d.const_mul t) v x).unique ((Dv_line s.d v x).const_mul t)
    unfold En KE Vee Ven
    simp only [d, mul_pow, mul_left_comm _ (t^2), integral_const_mul, ← mul_sum, od_cm]; /-> ⊢ (t ^ 2 * ∑ i, ∫ (a : Cf), Dv (av i) f a ^ 2) / 2 + ((t ^ 2 * (1 / 2 * od fun i j => ∫ (a : Cf), (√(r2 (a i) (a j)))⁻¹ * f a ^ 2) - t ^ 2 * ∑ i, ∫ (a : Cf), Vn (a i) * f a ^ 2) + t ^ 2 * (Enuc * ∫ (a : Cf), f a ^ 2)) = t ^ 2 * ((∑ p, ∫ (x : Cf), Dv (av p) f x ^ 2) / 2 + (((1 / 2 * od fun i j => ∫ (x : Cf), (√(r2 (x i) (x j)))⁻¹ * f x ^ 2) - ∑ i, ∫ (x : Cf), Vn (x i) * f x ^ 2) + Enuc * ∫ (x : Cf), f x ^ 2)) -/ ring
  rcases (integral_nonneg fun x => sq_nonneg (f x) : 0 ≤ ∫ x, f x^2).eq_or_lt with z | p
  --> z : 0 = ∫ (x : Cf), f x ^ 2
  · have e := (Continuous.ae_eq_iff_eq volume s.n.sq.bd.c continuous_zero).1 ((integral_eq_zero_iff_of_nonneg (fun x => sq_nonneg (f x)) s.n.sq.i).1 z.symm)
    --> e : (fun x => f x ^ 2) = 0
    have e : f = fun x => 0 * f x := funext fun x => by simpa using congrFun e x
    rw [← z, e, S]; /-> ⊢ quantity * 0 ≤ 0 ^ 2 * En f -/ simp
  --> p : 0 < ∫ (x : Cf), f x ^ 2
  · obtain ⟨t, ht⟩ : ∃ t : ℝ, t^2 = (∫ x, f x^2)⁻¹ := ⟨_, Real.sq_sqrt (by positivity)⟩
    let ψ y := t * f (eC.symm y)
    have c' : ContDiff ℝ (⊤ : ℕ∞) ψ := contDiff_const.mul (c.comp eC.symm.contDiff)
    have k' : HasCompactSupport ψ := (k.comp_homeomorph eC.symm.toHomeomorph).mul_left
    have : quantity ≤ _ := csInf_le ⟨lo, B⟩ ⟨ψ, ⟨c', k', fun i j n s y => (congrArg (t * ·) (congrFun (a i j n s) (eC.symm y))).trans (mul_neg _ _), by
      --> ⊢ ∫ (x : Fin 28 → Space), ψ x ^ 2 = 1
      rw [eC_int]; simp only [ψ, eC.symm_apply_apply, mul_pow, integral_const_mul, ht]; exact inv_mul_cancel₀ p.ne'⟩, rfl⟩
    --> this : quantity ≤ (molecule 28 14 nuclei).energy ψ
    rw [en_eq c' k', show ψ ∘ eC = fun x => t * f x from rfl, S, ht] at this
    --> this : quantity ≤ (∫ (x : Cf), f x ^ 2)⁻¹ * En f
    exact (le_inv_mul_iff₀' p).1 this
end Top
section Glue1
open Numerics
lemma tri_s (a) : tri (a+1) = tri a + (a+1) := by unfold tri; rw [show (a+1)*(a+1+1) = a*(a+1)+2*(a+1) by ring]; omega
lemma tri_mono : Monotone tri := monotone_nat_of_le_succ fun a => by rw [tri_s]; omega
lemma pa_sp (t) : tri (pa t) ≤ t ∧ t < tri (pa t + 1) := by
  induction t with
  | zero => rw [pa]; simp [tri]
  | succ t ih => rw [pa]; simp only [Nat.add_sub_cancel, Nat.add_one_ne_zero, if_false]; have := tri_s (pa t+1); split_ifs <;> omega
lemma pa_tri {a b} (h : b ≤ a) : pa (tri a + b) = a := by
  have p := pa_sp (tri a+b); have := tri_s a
  have := @tri_mono (a+1) (pa (tri a+b)); have := @tri_mono (pa (tri a+b)+1) a; omega
lemma pb_tri {a b} (h : b ≤ a) : pb (tri a + b) = b := by rw [pb, pa_tri h]; omega
lemma pa_lt {t n} (h : t < tri n) : pa t < n := by have := pa_sp t; have := @tri_mono n (pa t); /-> this✝ : tri (pa t) ≤ t ∧ t < tri (pa t + 1);  this : n ≤ pa t → tri n ≤ tri (pa t) -/ omega
lemma tix_eq {α} (f : ℕ → ℕ → α) (s : ∀ a b, f a b = f b a) (a b) : f (pa (tix a b)) (pb (tix a b)) = f a b := by
  unfold tix; split_ifs with h
  · rw [pa_tri h, pb_tri h]
  · rw [pa_tri (by omega), pb_tri (by omega), s]
lemma sum_tri (n) (F : ℕ → ℝ) : ∑ t ∈ range (tri n), F t = ∑ a ∈ range n, ∑ b ∈ range (a+1), F (tri a+b) := by
  induction n with
  --> ⊢ ∑ t ∈ range (tri 0), F t = ∑ a ∈ range 0, ∑ b ∈ range (a + 1), F (tri a + b)
  | zero => rfl
  --> ih : ∑ t ∈ range (tri n), F t = ∑ a ∈ range n, ∑ b ∈ range (a + 1), F (tri a + b)
  --> ⊢ ∑ t ∈ range (tri (n + 1)), F t = ∑ a ∈ range (n + 1), ∑ b ∈ range (a + 1), F (tri a + b)
  | succ n ih => rw [tri_s, sum_range_add, ih, sum_range_succ _ n, sum_range_succ _ n, sum_range_succ _ n]
lemma S2_tri (n F) : S2 n F = ∑ u ∈ range (tri n), om u * (F (pa u) (pb u) + F (pb u) (pa u)) := by
  rw [sum_tri]; unfold S2
  --> ⊢ ∑ p ∈ range n, ∑ q ∈ range n, F p q = ∑ a ∈ range n, ∑ b ∈ range (a + 1), om (tri a + b) * (F (pa (tri a + b)) (pb (tri a + b)) + F (pb (tri a + b)) (pa (tri a + b)))
  induction n with
  --> ⊢ ∑ p ∈ range 0, ∑ q ∈ range 0, F p q = ∑ a ∈ range 0, …
  | zero => rfl
  | succ n ih =>
    --> ih : ∑ p ∈ range n, ∑ q ∈ range n, F p q = ∑ a ∈ range n, ∑ b ∈ range (a + 1), om (tri a + b) * (F (pa (tri a + b)) (pb (tri a + b)) + F (pb (tri a + b)) (pa (tri a + b)))
    --> ⊢ ∑ p ∈ range (n + 1), ∑ q ∈ range (n + 1), F p q = ∑ a ∈ range (n + 1), …
    conv_rhs => rw [sum_range_succ, ← ih, sum_range_succ]
    --> ⊢ … = ∑ p ∈ range n, ∑ q ∈ range n, F p q + (∑ x ∈ range n, om (tri n + x) * (F (pa (tri n + x)) (pb (tri n + x)) + F (pb (tri n + x)) (pa (tri n + x))) + om (tri n + n) * (F (pa (tri n + n)) (pb (tri n + n)) + F (pb (tri n + n)) (pa (tri n + n))))
    have : ∑ b ∈ range n, om (tri n+b) * (F (pa (tri n+b)) (pb (tri n+b)) + F (pb (tri n+b)) (pa (tri n+b))) = ∑ b ∈ range n, (F n b + F b n) :=
      sum_congr rfl fun b h => by have h := mem_range.1 h; /-> b : ℕ;  h✝ : b ∈ range n;  h : b < n  ⊢ om (tri n + b) * (F (pa (tri n + b)) (pb (tri n + b)) + F (pb (tri n + b)) (pa (tri n + b))) = F n b + F b n -/ simp [om, pa_tri h.le, pb_tri h.le, h.ne']
    rw [this]; simp only [sum_range_succ, sum_add_distrib, om, pa_tri le_rfl, pb_tri le_rfl, if_true, half]; /-> ⊢ ∑ x ∈ range n, ∑ q ∈ range n, F x q + ∑ q ∈ range n, F n q + (∑ x ∈ range n, F x n + F n n) = ∑ x ∈ range n, ∑ q ∈ range n, F x q + (∑ q ∈ range n, F n q + ∑ x ∈ range n, F x n + 1 / 2 * (F n n + F n n)) -/ ring
lemma S4_tri (n) (I F : ℕ → ℕ → ℕ → ℕ → ℝ) (l : ∀ a b c d, I a b c d = I b a c d) (r : ∀ a b c d, I a b c d = I a b d c) :
    S4 n (fun a b c d => F a b c d * I a b c d) = S2 (tri n) fun u v => om u * om v * I (pa u) (pb u) (pa v) (pb v) *
      (F (pa u) (pb u) (pa v) (pb v) + F (pb u) (pa u) (pa v) (pb v) + F (pa u) (pb u) (pb v) (pa v) + F (pb u) (pa u) (pb v) (pa v)) := by
  simp only [S4, S2_tri n, ← sum_add_distrib, mul_sum]; refine S2_cg fun u _ v _ => ?_
  --> u : ℕ;  x✝¹ : u < tri n;  v : ℕ;  x✝ : v < tri n
  --> ⊢ om u * (om v * (F (pa u) (pb u) (pa v) (pb v) * I (pa u) (pb u) (pa v) (pb v) + F (pa u) (pb u) (pb v) (pa v) * I (pa u) (pb u) (pb v) (pa v)) + om v * (F (pb u) (pa u) (pa v) (pb v) * I (pb u) (pa u) (pa v) (pb v) + F (pb u) (pa u) (pb v) (pa v) * I (pb u) (pa u) (pb v) (pa v))) = …
  simp only [l (pb u) (pa u), r _ _ (pb v) (pa v)]; /-> ⊢ om u * (om v * (… + F (pa u) (pb u) (pb v) (pa v) * I (pa u) (pb u) (pa v) (pb v)) + om v * (F (pb u) (pa u) (pa v) (pb v) * I (pa u) (pb u) (pa v) (pb v) + F (pb u) (pa u) (pb v) (pa v) * I (pa u) (pb u) (pa v) (pb v))) = … -/ ring
lemma eri_lc {v} (hv : Bd v) {f : ℕ → E3 → ℝ} (h : ∀ i, Ni (f i)) (n a b c d) : eri v (lc n a f) (lc n b f) (lc n c f) (lc n d f) =
    S4 n fun i j k l => (a i * b j * c k * d l) * eri v (f i) (f j) (f k) (f l) := by
  refine (HI.s2 n fun i j => HI.s2 n fun k l => (eri_h hv (h i) (h j) (h k) (h l)).cm (a i * b j * c k * d l)).eq (fun z => ?_) rfl
  --> z : E3 × E3
  --> ⊢ v z * (lc n a f z.1 * lc n b f z.1 * (lc n c f z.2 * lc n d f z.2)) = S2 n fun p q => S2 n fun p_1 q_1 => a p * b q * c p_1 * d q_1 * (v z * (f p z.1 * f q z.1 * (f p_1 z.2 * f q_1 z.2)))
  unfold lc; rw [sum_mul_sum, sum_mul_sum (f := fun i => c i * f i z.2)]; simp only [sum_mul]; simp only [mul_sum]
  --> ⊢ ∑ x ∈ range n, ∑ x_1 ∈ range n, ∑ x_2 ∈ range n, ∑ i ∈ range n, v z * (a x * f x z.1 * (b x_1 * f x_1 z.1) * (c x_2 * f x_2 z.2 * (d i * f i z.2))) = …
  exact S4_cg (by intros; /-> a✝³ : p✝ < n;  a✝² : q✝ < n;  a✝¹ : r✝ < n;  a✝ : s✝ < n  ⊢ v z * (a p✝ * f p✝ z.1 * (b q✝ * f q✝ z.1) * (c r✝ * f r✝ z.2 * (d s✝ * f s✝ z.2))) = a p✝ * b q✝ * c r✝ * d s✝ * (v z * (f p✝ z.1 * f q✝ z.1 * (f r✝ z.2 * f s✝ z.2))) -/ ring)
lemma lc_lc {X} (m n c) (C : ℕ → ℕ → ℝ) (f : ℕ → X → ℝ) : lc m c (fun p => lc n (C p) f) = lc n (fun i => ∑ p ∈ range m, c p * C p i) f := by
  ext x; simp only [lc, sum_mul, mul_sum, mul_assoc]; /-> x : X  ⊢ ∑ i ∈ range m, ∑ i_1 ∈ range n, c i * (C i i_1 * f i_1 x) = ∑ x_1 ∈ range n, ∑ x_2 ∈ range m, c x_2 * (C x_2 x_1 * f x_1 x) -/ exact sum_comm
lemma bf_sand (n A) (x y : ℕ → ℝ) : bf n A x y = ∑ i ∈ range n, x i * ∑ j ∈ range n, A i j * y j := by simp only [bf, mul_sum, mul_assoc]
lemma bf_add (n) (A B : ℕ → ℕ → ℝ) (x y) : bf n (fun i j => A i j + B i j) x y = bf n A x y + bf n B x y := by simp only [bf, mul_add, add_mul, sum_add_distrib]
lemma bf_sub (n) (A B : ℕ → ℕ → ℝ) (x y) : bf n (fun i j => A i j - B i j) x y = bf n A x y - bf n B x y := by simp only [bf, mul_sub, sub_mul, sum_sub_distrib]
lemma bf_cm (n) (c : ℝ) (A : ℕ → ℕ → ℝ) (x y) : bf n (fun i j => c * A i j) x y = c * bf n A x y := by simp only [bf, mul_sum]; exact S2_cg (by intros; ring)
lemma bf_sum (n) (s : Finset ℕ) (A : ℕ → ℕ → ℕ → ℝ) (x y) : bf n (fun i j => ∑ k ∈ s, A k i j) x y = ∑ k ∈ s, bf n (A k) x y := by
  simp only [bf, mul_sum, sum_mul]; rw [sum_comm (s := s)]; exact sum_congr rfl fun _ _ => sum_comm
lemma bf_r1 (n) (a x : ℕ → ℝ) : bf n (fun i j => a i * a j) x x = (∑ i ∈ range n, a i * x i)^2 := by rw [pow_two, sum_mul_sum]; /-> ⊢ bf n (fun i j => a i * a j) x x = ∑ i ∈ range n, ∑ j ∈ range n, a i * x i * (a j * x j) -/ exact S2_cg (by intros; /-> a✝¹ : p✝ < n;  a✝ : q✝ < n  ⊢ x p✝ * (fun i j => a i * a j) p✝ q✝ * x q✝ = a p✝ * x p✝ * (a q✝ * x q✝) -/ ring)
lemma bf_dg (n) (a x : ℕ → ℝ) : bf n (fun i j => a i * Dl i j) x x = ∑ i ∈ range n, a i * x i^2 := sum_congr rfl fun i h => by simp [Dl, mem_range.1 h]; /-> ⊢ x i * a i * x i = a i * x i ^ 2 -/ ring
lemma bf_dl (n) (x : ℕ → ℝ) : bf n Dl x x = ∑ i ∈ range n, x i^2 := by simpa using bf_dg n (fun _ => 1) x
lemma bf_cg {n A B} (h : ∀ i < n, ∀ j < n, A i j = B i j) (x y) : bf n A x y = bf n B x y := S2_cg fun i a j b => by rw [h i a j b]
lemma bf_tr (n A x y) : bf n (fun i j => A j i) x y = bf n A y x := by rw [bf, sum_comm]; exact S2_cg (by intros; ring)
lemma bf_err {n A B} {e : ℝ} (h : ∀ i < n, ∀ j < n, |A i j - B i j| ≤ e) (x) : bf n A x x ≤ bf n B x x + n * e * bf n Dl x x := by
  have : bf n (fun i j => A i j - B i j) x x ≤ ∑ i ∈ range n, ∑ j ∈ range n, (e/2*x i^2 + e/2*x j^2) := sum_le_sum fun i a => sum_le_sum fun j b => by
    --> i : ℕ;  a : i ∈ range n;  j : ℕ;  b : j ∈ range n
    --> ⊢ x i * (fun i j => A i j - B i j) i j * x j ≤ e / 2 * x i ^ 2 + e / 2 * x j ^ 2
    obtain ⟨p, q⟩ := abs_le.1 (h i (mem_range.1 a) j (mem_range.1 b))
    --> p : -e ≤ A i j - B i j;  q : A i j - B i j ≤ e
    linarith [mul_le_mul_of_nonneg_left p (sq_nonneg (x i - x j)), mul_le_mul_of_nonneg_left q (sq_nonneg (x i + x j))]
  simp only [bf_sub, sum_add_distrib, sum_const, card_range, nsmul_eq_mul, ← mul_sum] at this; rw [bf_dl]; /-> this : bf n A x x - bf n B x x ≤ ↑n * (e / 2 * ∑ i ∈ range n, x i ^ 2) + ↑n * (e / 2 * ∑ i ∈ range n, x i ^ 2)  ⊢ bf n A x x ≤ bf n B x x + ↑n * e * ∑ i ∈ range n, x i ^ 2 -/ linarith
lemma bf_low (n) (A : ℕ → ℕ → ℝ) (x) : bf n (fun a b => if b < a then 2 * A a b else if a = b then A a b else 0) x x = bf n (fun a b => if b ≤ a then A a b else A b a) x x := by
  have K (M N : ℕ → ℕ → ℝ) (h : ∀ i < n, ∀ j < n, M i j + M j i = 2 * N i j) : bf n M x x = bf n N x x := by
    have := bf_cg h x x; rw [bf_add, bf_cm, bf_tr n M] at this; /-> this : bf n M x x + bf n M x x = 2 * bf n N x x -/ linarith
  apply K; /-> ⊢ ∀ i < n, ∀ j < n, ((if j < i then 2 * A i j else if i = j then A i j else 0) + if i < j then 2 * A j i else if j = i then A j i else 0) = 2 * if j ≤ i then A i j else A j i -/ grind
lemma gram_schmidt (M) (G L : ℕ → ℕ → ℝ) (s : ∀ i j, G i j = G j i)
    (h : ∀ p i, L p i = let d q := if q < p then ∑ k ∈ range M, G p k * L q k else 0; let v j := Dl p j - ∑ q ∈ range p, d q * L q j; v i / √(bf M G v v))
    (pos : ∀ p < M, 0 < bf M G (L p) (L p)) : ∀ p < M, ∀ q < M, bf M G (L p) (L q) = if p = q then 1 else 0 := by
  have sy x y : bf M G x y = bf M G y x := by rw [← bf_tr]; /-> ⊢ bf M (fun i j => G j i) y x = bf M G y x -/ exact bf_cg (fun _ _ _ _ => s _ _) _ _
  have dv (x y : ℕ → ℝ) (c : ℝ) : bf M G (fun i => x i / c) y = bf M G x y / c := by simp only [bf, sum_div]; /-> ⊢ ∑ x_1 ∈ range M, ∑ x_2 ∈ range M, x x_1 / c * G x_1 x_2 * y x_2 = ∑ x_1 ∈ range M, ∑ i ∈ range M, x x_1 * G x_1 i * y i / c -/ exact S2_cg (by intros; /-> a✝¹ : p✝ < M;  a✝ : q✝ < M  ⊢ x p✝ / c * G p✝ q✝ * y q✝ = x p✝ * G p✝ q✝ * y q✝ / c -/ ring)
  suffices ∀ n ≤ M, ∀ p < n, ∀ q < n, bf M G (L p) (L q) = if p = q then 1 else 0 from this M le_rfl
  intro n; induction n with
  --> ⊢ 0 ≤ M → ∀ p < 0, ∀ q < 0, bf M G (L p) (L q) = if p = q then 1 else 0
  | zero => simp
  | succ n ih =>
    --> n : ℕ;  ih : n ≤ M → ∀ p < n, ∀ q < n, bf M G (L p) (L q) = if p = q then 1 else 0
    --> ⊢ n + 1 ≤ M → ∀ p < n + 1, ∀ q < n + 1, bf M G (L p) (L q) = if p = q then 1 else 0
    intro hn; have ih := ih (by omega)
    --> hn : n + 1 ≤ M;  ih : ∀ p < n, ∀ q < n, bf M G (L p) (L q) = if p = q then 1 else 0
    let d q := if q < n then ∑ k ∈ range M, G n k * L q k else 0
    let v j := Dl n j - ∑ q ∈ range n, d q * L q j
    have e : L n = fun i => v i / √(bf M G v v) := funext (h n)
    have A : bf M G (L n) (L n) = 1 := by
      have p := pos n hn
      --> p : 0 < bf M G (L n) (L n)
      rw [e, dv, sy, dv, div_div] at p ⊢
      --> p : 0 < bf M G v v / (√(bf M G v v) * √(bf M G v v))
      --> ⊢ bf M G v v / (√(bf M G v v) * √(bf M G v v)) = 1
      have q : 0 < bf M G v v := by by_contra! c; /-> c : bf M G v v ≤ 0  ⊢ False -/ simp [Real.sqrt_eq_zero'.2 c] at p
      rw [Real.mul_self_sqrt q.le, div_self q.ne']
    have B q (hq : q < n) : bf M G (L n) (L q) = 0 := by
      have : bf M G v (L q) = d q - ∑ r ∈ range n, d r * bf M G (L r) (L q) := by
        simp only [bf_sand, v, sub_mul, sum_sub_distrib, sum_mul]; congr 1
        --> ⊢ ∑ x ∈ range M, Dl n x * ∑ j ∈ range M, G x j * L q j = d q
        · simp [Dl, d, hq, show n < M from hn]
        --> ⊢ ∑ x ∈ range M, ∑ i ∈ range n, d i * L i x * ∑ j ∈ range M, G x j * L q j = ∑ x ∈ range n, d x * ∑ i ∈ range M, L x i * ∑ j ∈ range M, G i j * L q j
        · rw [sum_comm]; /-> ⊢ ∑ y ∈ range n, ∑ x ∈ range M, d y * L y x * ∑ j ∈ range M, G x j * L q j = … -/ simp only [mul_assoc, ← mul_sum]
      rw [e, dv, this, sum_congr rfl fun r k => by rw [ih r (mem_range.1 k) q hq]]; /-> ⊢ (d q - ∑ r ∈ range n, d r * if r = q then 1 else 0) / √(bf M G v v) = 0 -/ simp [hq]
    intro p hp q hq
    --> p : ℕ;  hp : p < n + 1;  q : ℕ;  hq : q < n + 1
    rcases Nat.lt_succ_iff_lt_or_eq.1 hp with a | a <;> rcases Nat.lt_succ_iff_lt_or_eq.1 hq with b | b
    --> a : p < n;  b : q < n
    · exact ih p a q b
    --> a : p < n;  b : q = n
    · rw [b, sy, B p a, if_neg a.ne]
    --> a : p = n;  b : q < n
    · rw [a, B q b, if_neg b.ne']
    --> a : p = n;  b : q = n
    · simp [a, b, A]
def iso (b : ℝ) (p : 0 < b) (c : ℕ → ℝ) : Ga := ⟨fun _ => b, c, fun _ => p⟩
lemma iso_f (b p c x) : (iso b p c).f x = Real.exp (-b * r2 x (pt c)) := (congrFun (gi_eq b (pt c)) x).symm
lemma Lap.tk {f t} (h : Lap f t) : Tk f = ip t f := by have := h.e f h.s; simp only [Tk, pow_two]; unfold ip at *; /-> this : ∑ k, ∫ (x : E3), Dv (ax k) f x * Dv (ax k) f x = 2 * ∫ (x : E3), t x * f x  ⊢ (∑ x, ∫ (x_1 : E3), Dv (ax x) f x_1 * Dv (ax x) f x_1) / 2 = ∫ (x : E3), t x * f x -/ linarith
lemma ip_w {f : ℕ → E3 → ℝ} (h : ∀ i, Ni (f i)) {a b : E3 → ℝ} (ha : Ni a) (hb : Ni b) (n c) : ip a (fun x => b x * lc n c f x) = ∑ w ∈ range n, c w * ip a fun x => b x * f w x :=
  (HI.sum (range n) fun w _ => (ha.p (hb.mul (h w))).cm (c w)).eq (fun x => by simp only [lc, mul_sum]; exact sum_congr rfl fun _ _ => by ring) rfl
lemma lc_mul {X} (n c) (f : ℕ → X → ℝ) (w : X → ℝ) : lc n c (fun i x => f i x * w x) = fun x => lc n c f x * w x := by ext; /-> x✝ : X  ⊢ lc n c (fun i x => f i x * w x) x✝ = lc n c f x✝ * w x✝ -/ simp only [lc, sum_mul, mul_assoc]
def GA (i : ℕ) : Ga := ⟨fun k => Ea k (Bx k i), fun k => Ec k (Bx k i), fun _ => Real.exp_pos _⟩
def Φ (i) := (GA i).f
lemma Φn (i) : Ni (Φ i) := Ga.fn _
lemma MS_eq (i j) : ip (Φ i) (Φ j) = MS i j := Ga.ff _ _
lemma MT_eq (i j) : ip (GA i).t (Φ j) = MT i j := Ga.tf _ _
lemma PA_eq (u k) : PA k (UX u k) = ((GA (pa u)).mul (GA (pb u))).a k := tix_eq (fun a b => Ea k a + Ea k b) (fun _ _ => add_comm _ _) _ _
lemma PC_eq (u k) : PC k (UX u k) = ((GA (pa u)).mul (GA (pb u))).c k := tix_eq (fun a b => pc (Ea k a) (Ec k a) (Ea k b) (Ec k b)) (fun _ _ => by unfold pc; ring) _ _
lemma II_eq (n c) {b : ℕ → ℝ} (p : ∀ m, 0 ≤ b m) (u v) : eri (kr n c b) (Φ (pa u)) (Φ (pb u)) (Φ (pa v)) (Φ (pb v)) =
    pi3 * KK u * KK v * ∑ m ∈ range n, c m * P3 fun k => let t := tix (UX u k) (UX v k); E1d (PA k (pa t)) (PC k (pa t)) (PA k (pb t)) (PC k (pb t)) (b m) := by
  have e k m := tix_eq (fun x y => E1d (PA k x) (PC k x) (PA k y) (PC k y) (b m)) (fun _ _ => by simp only [E1d]; /-> k m : ℕ  ⊢ Real.exp (-(PA k x✝¹ * PA k x✝ * b m * ((PC k x✝¹ - PC k x✝) * (PC k x✝¹ - PC k x✝)) / (PA k x✝¹ * PA k x✝ + b m * (PA k x✝¹ + PA k x✝)))) / √(PA k x✝¹ * PA k x✝ + b m * (PA k x✝¹ + PA k x✝)) = Real.exp (-(PA k x✝ * PA k x✝¹ * b m * ((PC k x✝ - PC k x✝¹) * (PC k x✝ - PC k x✝¹)) / (PA k x✝ * PA k x✝¹ + b m * (PA k x✝ + PA k x✝¹)))) / √(PA k x✝ * PA k x✝¹ + b m * (PA k x✝ + PA k x✝¹)) -/ congr 2 <;> ring)
  --> e : ∀ (k m a b_1 : ℕ), E1d (PA k (pa (tix a b_1))) (PC k (pa (tix a b_1))) (PA k (pb (tix a b_1))) (PC k (pb (tix a b_1))) (b m) = E1d (PA k a) (PC k a) (PA k b_1) (PC k b_1) (b m)
  simp only [e]; simp only [PA_eq, PC_eq]; /-> ⊢ … = pi3 * KK u * KK v * ∑ x ∈ range n, c x * P3 fun k => E1d (((GA (pa u)).mul (GA (pb u))).a k) (((GA (pa u)).mul (GA (pb u))).c k) (((GA (pa v)).mul (GA (pb v))).a k) (((GA (pa v)).mul (GA (pb v))).c k) (b x) -/ exact Ga.eri _ _ _ _ n c p
lemma orth (F : Facts) : ∀ p < dM, ∀ q < dM, ip (lc dn (CC p) Φ) (lc dn (CC q) Φ) = if p = q then 1 else 0 := by
  have g p q : ip (lc dn (C0 p) Φ) (lc dn (C0 q) Φ) = GG p q := by simp only [ip_ll Φn Φn, MS_eq, bf_sand]; /-> ⊢ ∑ i ∈ range dn, C0 p i * ∑ j ∈ range dn, MS i j * C0 q j = GG p q -/ rfl
  have e p : lc dn (CC p) Φ = _ := (lc_lc dM dn («GL» p) C0 Φ).symm
  --> e : ∀ (p : ℕ), lc dn (CC p) Φ = lc dM («GL» p) fun p => lc dn (C0 p) Φ
  have n p := Ni.lc Φn dn (C0 p)
  --> n : ∀ (p : ℕ), Ni (lc dn (C0 p) Φ)
  simp only [e, ip_ll n n, g]
  --> ⊢ ∀ p < dM, ∀ q < dM, bf dM (fun i j => GG i j) («GL» p) («GL» q) = if p = q then 1 else 0
  exact gram_schmidt _ GG «GL» (fun _ _ => by rw [← g, ip_comm, g]) (fun p i => by rw [«GL»]; rfl) F.gs
def hGA (i : ℕ) : Ga := ⟨fun k => hEa k (hBx k i), fun k => hEc k (hBx k i), fun _ => Real.exp_pos _⟩
def hΦ (i) := (hGA i).f
lemma hΦn (i) : Ni (hΦ i) := Ga.fn _
lemma hMS_eq (i j) : ip (hΦ i) (hΦ j) = hMS i j := Ga.ff _ _
lemma hMT_eq (i j) : ip (hGA i).t (hΦ j) = hMT i j := Ga.tf _ _
lemma hPA_eq (u k) : hPA k (hUX u k) = ((hGA (pa u)).mul (hGA (pb u))).a k := tix_eq (fun a b => hEa k a + hEa k b) (fun _ _ => add_comm _ _) _ _
lemma hPC_eq (u k) : hPC k (hUX u k) = ((hGA (pa u)).mul (hGA (pb u))).c k := tix_eq (fun a b => pc (hEa k a) (hEc k a) (hEa k b) (hEc k b)) (fun _ _ => by unfold pc; ring) _ _
lemma hII_eq (n c) {b : ℕ → ℝ} (p : ∀ m, 0 ≤ b m) (u v) : eri (kr n c b) (hΦ (pa u)) (hΦ (pb u)) (hΦ (pa v)) (hΦ (pb v)) =
    pi3 * hKK u * hKK v * ∑ m ∈ range n, c m * P3 fun k => let t := tix (hUX u k) (hUX v k); E1d (hPA k (pa t)) (hPC k (pa t)) (hPA k (pb t)) (hPC k (pb t)) (b m) := by
  have e k m := tix_eq (fun x y => E1d (hPA k x) (hPC k x) (hPA k y) (hPC k y) (b m)) (fun _ _ => by simp only [E1d]; congr 2 <;> ring)
  --> e : ∀ (k m a b_1 : ℕ), E1d (hPA k (pa (tix a b_1))) (hPC k (pa (tix a b_1))) (hPA k (pb (tix a b_1))) (hPC k (pb (tix a b_1))) (b m) = E1d (hPA k a) (hPC k a) (hPA k b_1) (hPC k b_1) (b m)
  simp only [e]; simp only [hPA_eq, hPC_eq]; /-> ⊢ … = pi3 * hKK u * hKK v * ∑ x ∈ range n, c x * P3 fun k => E1d (((hGA (pa u)).mul (hGA (pb u))).a k) (((hGA (pa u)).mul (hGA (pb u))).c k) (((hGA (pa v)).mul (hGA (pb v))).a k) (((hGA (pa v)).mul (hGA (pb v))).c k) (b x) -/ exact Ga.eri _ _ _ _ n c p
lemma horth (F : Facts) : ∀ p < 14, ∀ q < 14, ip (lc hn (hCC p) hΦ) (lc hn (hCC q) hΦ) = if p = q then 1 else 0 := by
  have g p q : ip (lc hn (hC0 p) hΦ) (lc hn (hC0 q) hΦ) = hGG p q := by simp only [ip_ll hΦn hΦn, hMS_eq, bf_sand]; /-> ⊢ ∑ i ∈ range hn, hC0 p i * ∑ j ∈ range hn, hMS i j * hC0 q j = hGG p q -/ rfl
  have e p : lc hn (hCC p) hΦ = _ := (lc_lc 14 hn («hGL» p) hC0 hΦ).symm
  --> e : ∀ (p : ℕ), lc hn (hCC p) hΦ = lc 14 (hGL p) fun p => lc hn (hC0 p) hΦ
  have n p := Ni.lc hΦn hn (hC0 p)
  --> n : ∀ (p : ℕ), Ni (lc hn (hC0 p) hΦ)
  simp only [e, ip_ll n n, g]
  --> ⊢ ∀ p < 14, ∀ q < 14, bf 14 (fun i j => hGG i j) (hGL p) (hGL q) = if p = q then 1 else 0
  exact gram_schmidt _ hGG «hGL» (fun _ _ => by rw [← g, ip_comm, g]) (fun p i => by rw [«hGL»]; rfl) F.hgs
lemma Grid0 (h) : Grid h 0 = 0 := by simp [Grid]
lemma Gridp (h i) : 0 ≤ Grid h i := div_nonneg (sub_nonneg.2 (Real.one_le_exp (by positivity))) (by norm_num)
lemma eps0 : 0 < eps := by norm_num [eps]
lemma Zn0 (a) : 0 < Zn a := by unfold Zn; /-> ⊢ 0 < if a = 0 then 3 else if a = 1 then 7 else if a = 2 then 14 else 1.0 -/ split_ifs <;> norm_num
lemma lok {z e p q} (h : 0 < Lok z e p q) : z*q < e ∨ 0 < p := by simpa [Lok] using h
lemma Oa0 (k) : 0 < Oa k := Real.exp_pos _
lemma Ox0 (a j k) : 0 < Ox a j k := Real.exp_pos _
lemma wb0 (k) : 0 ≤ wb k := by unfold wb Oe Oa; /-> ⊢ 0 ≤ Real.exp (Oal k) * Real.exp (Oal k) / (Real.exp (Oal k) + Real.exp (Oal k)) -/ positivity
lemma Scb0 (a j k) : 0 < Scb a j k := by unfold Scb Oe Oa Ox; /-> ⊢ 0 < Real.exp (Oal k) * Real.exp (Oel a j k) / (Real.exp (Oal k) + Real.exp (Oel a j k)) -/ positivity
lemma We0 (w) : 0 < We w := Real.exp_pos _
lemma Ub0' (w) : 0 < Ub w := Real.exp_pos _
lemma Rbp (w) : 0 ≤ Rb w := abs_nonneg _
lemma Vbp (w) : 0 ≤ Vb w := abs_nonneg _
lemma Gridq (h i) (a : 0 < h) (b : 0 < i) : 0 < Grid h i := div_pos (sub_pos.2 (Real.one_lt_exp_iff.2 (by positivity))) (by norm_num)
lemma radV (F : Facts) {r : ℝ} (h : 0 < r) : 1/r - eps/r^2 ≤ gs hv Vc Vb (r^2) ∧ gs hu Uc Ub (r^2) ≤ 1/r + eps := by
  have ng := gs_neg hu Uc Ub (r^2)
  --> ng : gs hu (fun m => -Uc m) Ub (r ^ 2) = -gs hu Uc Ub (r ^ 2)
  have e0 := eps0
  --> e0 : 0 < eps
  rcases cover (Grid 2000) 80000 (Grid0 _) (Gridp _) h with t | ⟨i, m, a, b, st, l, l0, l1, E⟩
  --> t : Grid 2000 80000 < r
  · have st := pow_le_pow_left₀ (Gridp _ _) t.le 2
    --> st : Grid 2000 80000 ^ 2 ≤ r ^ 2
    have A : fVt _ ≤ _ := gtl_le hv Vc Vbp st
    --> A : fVt (Grid 2000 80000 ^ 2) ≤ gs hv Vc Vb (r ^ 2)
    have B : fUt _ ≤ _ := gtl_le hu (fun m => -Uc m) (fun m => (Ub0' m).le) st
    --> B : fUt (Grid 2000 80000 ^ 2) ≤ gs hu (fun m => -Uc m) Ub (r ^ 2)
    have := one_div_le_one_div_of_le (Gridq _ _ (by simp) (by simp)) t.le
    --> this : 1 / r ≤ 1 / Grid 2000 80000
    have : 0 < eps/r^2 := by positivity
    have : 0 < 1/r := by positivity
    obtain ⟨_, _⟩ := F.tailV; /-> left✝ : 1 / Grid 2000 80000 < fVt (Grid 2000 80000 ^ 2);  right✝ : 0 < fUt (Grid 2000 80000 ^ 2) + eps -/ constructor <;> linarith
  --> i : ℕ;  m : i ∈ range 80000;  a : Grid 2000 i < r;  b : r ≤ Grid 2000 (i + 1)
  --> st : Grid 2000 i ^ 2 ≤ Grid 2000 (i + 1) ^ 2;  l : ℝ;  l0 : 0 ≤ l;  l1 : l ≤ 1
  --> E : r ^ 2 = Grid 2000 i ^ 2 + l * (Grid 2000 (i + 1) ^ 2 - Grid 2000 i ^ 2)
  · have c := F.cellV i (mem_range.1 m)
    --> c : 0 < CellV (Grid 2000 i) (Grid 2000 (i + 1))
    simp only [CellV, lt_min_iff, sub_pos, ← min_add_add_right] at c
    --> c : (0 < Lok 1 eps (Grid 2000 i) (Grid 2000 (i + 1)) ∧ Lf 1 eps (Grid 2000 i) (Grid 2000 (i + 1)) < fVz (Grid 2000 i ^ 2) ∧ Lf 1 eps (Grid 2000 (i + 1)) (Grid 2000 (i + 1)) < fVl (Grid 2000 i ^ 2) (Grid 2000 (i + 1) ^ 2)) ∧ 0 < Tg (Grid 2000 i) (Grid 2000 (i + 1)) + fUz (Grid 2000 i ^ 2) + eps ∧ 0 < 1 / Grid 2000 (i + 1) + fUl (Grid 2000 i ^ 2) (Grid 2000 (i + 1) ^ 2) + eps
    have A := glo_le hv Vc Vbp st l0 l1
    --> A : (1 - l) * gz hv Vc Vb (Grid 2000 i ^ 2) + l * glo hv Vc Vb (Grid 2000 i ^ 2) (Grid 2000 (i + 1) ^ 2) ≤ gs hv Vc Vb (Grid 2000 i ^ 2 + l * (Grid 2000 (i + 1) ^ 2 - Grid 2000 i ^ 2))
    have B : (1-l) * fUz _ + l * fUl _ _ ≤ _ := glo_le hu (fun m => -Uc m) (fun m => (Ub0' m).le) st l0 l1
    --> B : (1 - l) * fUz (Grid 2000 i ^ 2) + l * fUl (Grid 2000 i ^ 2) (Grid 2000 (i + 1) ^ 2) ≤ gs hu (fun m => -Uc m) Ub (Grid 2000 i ^ 2 + l * (Grid 2000 (i + 1) ^ 2 - Grid 2000 i ^ 2))
    rw [← E] at A B
    --> A : … ≤ gs hv Vc Vb (r ^ 2);  B : … ≤ gs hu (fun m => -Uc m) Ub (r ^ 2)
    exact ⟨((lf_ge zero_le_one e0.le h (lok c.1.1) b l0 l1 E).trans (cvx l0 l1 c.1.2.1.le c.1.2.2.le)).trans A, by linarith [tg_le h b E, show (1-l)*0+l*0 ≤ (1-l)*(tg _ _ + _ + _) + _ from cvx l0 l1 c.2.1.le c.2.2.le]⟩
lemma radR (F : Facts) {r : ℝ} (h : 0 < r) : 0 < gs dR Rc Rb (r^2) ∧ 1 ≤ gs dR Rc Rb (r^2) * (1/r - gs dw wc wb (r^2) + c0) := by
  have ng := gs_neg dw wc wb (r^2)
  --> ng : gs dw (fun m => -wc m) wb (r ^ 2) = -gs dw wc wb (r ^ 2)
  have K {a b c d : ℝ} (p : 0 < a) (q : 1 ≤ a*b) (x : a ≤ c) (y : b ≤ d) : 0 < c ∧ 1 ≤ c*d :=
    ⟨by linarith, q.trans (mul_le_mul x y (nonneg_of_mul_nonneg_right (by linarith) p) (by linarith))⟩
  have gp i : 0 ≤ Grid 15000 i * 1000000000 := mul_nonneg (Gridp _ _) (by norm_num)
  rcases cover (fun i => Grid 15000 i * 1000000000) 210000 (by simp [Grid0]) gp h with t | ⟨i, m, a, b, st, l, l0, l1, E⟩
  --> t : Grid 15000 210000 * 1000000000 < r
  · have st : Rend^2 ≤ r^2 := pow_le_pow_left₀ (gp _) t.le 2
    have B : fwt _ ≤ _ := gtl_le dw (fun m => -wc m) wb0 st
    --> B : fwt (Rend ^ 2) ≤ gs dw (fun m => -wc m) wb (r ^ 2)
    exact K F.tailR.1 F.tailR.2.le (gtl_le dR Rc Rbp st) (by linarith [one_div_pos.2 h])
  --> i : ℕ;  m : i ∈ range 210000;  a : Grid 15000 i * 1000000000 < r
  --> b : r ≤ Grid 15000 (i + 1) * 1000000000
  --> st : (Grid 15000 i * 1000000000) ^ 2 ≤ (Grid 15000 (i + 1) * 1000000000) ^ 2;  l : ℝ;  l0 : 0 ≤ l
  --> l1 : l ≤ 1
  --> E : r ^ 2 = (Grid 15000 i * 1000000000) ^ 2 + l * ((Grid 15000 (i + 1) * 1000000000) ^ 2 - (Grid 15000 i * 1000000000) ^ 2)
  · have c := F.cellR i (mem_range.1 m)
    --> c : 0 < CellR (Grid 15000 i * 1000000000) (Grid 15000 (i + 1) * 1000000000)
    simp only [CellR, lt_min_iff, sub_pos] at c
    have A := glo_le dR Rc Rbp st l0 l1
    --> A : (1 - l) * gz dR Rc Rb ((Grid 15000 i * 1000000000) ^ 2) + l * glo dR Rc Rb ((Grid 15000 i * 1000000000) ^ 2) ((Grid 15000 (i + 1) * 1000000000) ^ 2) ≤ gs dR Rc Rb ((Grid 15000 i * 1000000000) ^ 2 + l * ((Grid 15000 (i + 1) * 1000000000) ^ 2 - (Grid 15000 i * 1000000000) ^ 2))
    have B : (1-l) * fwz _ + l * fwl _ _ ≤ _ := glo_le dw (fun m => -wc m) wb0 st l0 l1
    --> B : (1 - l) * fwz ((Grid 15000 i * 1000000000) ^ 2) + l * fwl ((Grid 15000 i * 1000000000) ^ 2) ((Grid 15000 (i + 1) * 1000000000) ^ 2) ≤ gs dw (fun m => -wc m) wb ((Grid 15000 i * 1000000000) ^ 2 + l * ((Grid 15000 (i + 1) * 1000000000) ^ 2 - (Grid 15000 i * 1000000000) ^ 2))
    have C : (1-l) * Tg _ _ + _ ≤ _ := tg_le h b E
    --> C : (1 - l) * Tg (Grid 15000 i * 1000000000) (Grid 15000 (i + 1) * 1000000000) + l * (1 / (Grid 15000 (i + 1) * 1000000000)) ≤ 1 / r
    rw [← E] at A B
    --> A : … ≤ gs dR Rc Rb (r ^ 2);  B : … ≤ gs dw (fun m => -wc m) wb (r ^ 2)
    have M {x y u v : ℝ} (a : 0 < x) (b : 0 < y) (c : 1 < x*u) (d : 1 < y*v) : 0 < (1-l)*x+l*y ∧ 1 ≤ ((1-l)*x+l*y)*((1-l)*u+l*v) := by
      clear * - a b c d l0 l1
      have : 2 ≤ x*v+y*u := le_of_mul_le_mul_left (by linarith [sq_nonneg (x-y), mul_le_mul_of_nonneg_left c.le (sq_nonneg y), mul_le_mul_of_nonneg_left d.le (sq_nonneg x)]) (mul_pos a b)
      exact ⟨by linarith [cvx l0 l1 (min_le_left x y) (min_le_right x y), lt_min a b], by linarith [mul_le_mul_of_nonneg_left this (mul_nonneg l0 (sub_nonneg.2 l1)), mul_le_mul_of_nonneg_left c.le (sq_nonneg (1-l)), mul_le_mul_of_nonneg_left d.le (sq_nonneg l)]⟩
    obtain ⟨p, q⟩ := M c.1.1 c.1.2 c.2.1 c.2.2
    --> p : 0 < (1 - l) * fRz ((Grid 15000 i * 1000000000) ^ 2) + l * fRl ((Grid 15000 i * 1000000000) ^ 2) ((Grid 15000 (i + 1) * 1000000000) ^ 2)
    --> q : 1 ≤ ((1 - l) * fRz ((Grid 15000 i * 1000000000) ^ 2) + l * fRl ((Grid 15000 i * 1000000000) ^ 2) ((Grid 15000 (i + 1) * 1000000000) ^ 2)) * ((1 - l) * (Tg (Grid 15000 i * 1000000000) (Grid 15000 (i + 1) * 1000000000) + fwz ((Grid 15000 i * 1000000000) ^ 2) + c0) + l * (1 / (Grid 15000 (i + 1) * 1000000000) + fwl ((Grid 15000 i * 1000000000) ^ 2) ((Grid 15000 (i + 1) * 1000000000) ^ 2) + c0))
    exact K p q A (by linarith)
lemma Dpos (a s) : 0 ≤ gs dP (DAc a) We s := by unfold gs DAc Dc; /-> ⊢ 0 ≤ ∑ m ∈ range dP, (if Wa m % 6 = a then |Dc0 m| else 0) * Real.exp (-We m * s) -/ positivity
lemma radW (F : Facts) {a} (ha : a < 6) {r : ℝ} (h : 0 < r) :
    Zn a/r - He2 a/r^2 ≤ gs dW (WAc a) We (r^2) + ∑ j ∈ range 5, gs dw (Scc a j) (Scb a j) (r^2) + cW ∧
    Zn a/r - eps/r^2 ≤ gs dW (WAc a) We (r^2) + ∑ j ∈ range 5, gs dw (Scc a j) (Scb a j) (r^2) + cW + gs dP (DAc a) We (r^2) := by
  have e0 := eps0
  --> e0 : 0 < eps
  obtain ⟨_, e2, T⟩ := F.tailW a ha
  --> left✝ : 0 < He1 a;  e2 : 0 < He2 a
  --> T : Zn a / Grid 800 36000 < fWt a (Grid 800 36000 ^ 2) + ∑ j ∈ range 5, fSt a j (Grid 800 36000 ^ 2) + cW
  rcases cover (Grid 800) 36000 (Grid0 _) (Gridp _) h with t | ⟨i, m, _, b, st, l, l0, l1, E⟩
  --> t : Grid 800 36000 < r
  · have st := pow_le_pow_left₀ (Gridp _ _) t.le 2
    --> st : Grid 800 36000 ^ 2 ≤ r ^ 2
    have A : fWt a _ ≤ _ := gtl_le dW (WAc a) (fun m => (We0 m).le) st
    --> A : fWt a (Grid 800 36000 ^ 2) ≤ gs dW (WAc a) We (r ^ 2)
    have B : ∑ j ∈ range 5, fSt a j (Grid 800 36000^2) ≤ _ := sum_le_sum fun j _ => gtl_le dw (Scc a j) (fun m => (Scb0 a j m).le) st
    --> B : ∑ j ∈ range 5, fSt a j (Grid 800 36000 ^ 2) ≤ ∑ i ∈ range 5, gs dw (Scc a i) (Scb a i) (r ^ 2)
    have := div_le_div_of_nonneg_left (Zn0 a).le (Gridq _ _ (by simp) (by simp)) t.le
    --> this : Zn a / r ≤ Zn a / Grid 800 36000
    have : 0 < eps/r^2 := by positivity
    have : 0 < He2 a/r^2 := by positivity
    constructor <;> linarith [Dpos a (r^2)]
  --> i : ℕ;  m : i ∈ range 36000;  left✝ : Grid 800 i < r;  b : r ≤ Grid 800 (i + 1)
  --> st : Grid 800 i ^ 2 ≤ Grid 800 (i + 1) ^ 2;  l : ℝ;  l0 : 0 ≤ l;  l1 : l ≤ 1
  --> E : r ^ 2 = Grid 800 i ^ 2 + l * (Grid 800 (i + 1) ^ 2 - Grid 800 i ^ 2)
  · have c := F.cellW a ha i (mem_range.1 m)
    --> c : 0 < CellW a (Grid 800 i) (Grid 800 (i + 1))
    simp only [CellW, lt_min_iff, sub_pos] at c
    have A := glo_le dW (WAc a) (fun m => (We0 m).le) st l0 l1
    --> A : (1 - l) * gz dW (WAc a) We (Grid 800 i ^ 2) + l * glo dW (WAc a) We (Grid 800 i ^ 2) (Grid 800 (i + 1) ^ 2) ≤ gs dW (WAc a) We (Grid 800 i ^ 2 + l * (Grid 800 (i + 1) ^ 2 - Grid 800 i ^ 2))
    have D := glo_le dP (DAc a) (fun m => (We0 m).le) st l0 l1
    --> D : (1 - l) * gz dP (DAc a) We (Grid 800 i ^ 2) + l * glo dP (DAc a) We (Grid 800 i ^ 2) (Grid 800 (i + 1) ^ 2) ≤ gs dP (DAc a) We (Grid 800 i ^ 2 + l * (Grid 800 (i + 1) ^ 2 - Grid 800 i ^ 2))
    have B := sum_le_sum fun j (_ : j ∈ range 5) => glo_le dw (Scc a j) (fun m => (Scb0 a j m).le) st l0 l1
    --> B : ∑ i_1 ∈ range 5, ((1 - l) * gz dw (Scc a i_1) (Scb a i_1) (Grid 800 i ^ 2) + l * glo dw (Scc a i_1) (Scb a i_1) (Grid 800 i ^ 2) (Grid 800 (i + 1) ^ 2)) ≤ ∑ i_1 ∈ range 5, gs dw (Scc a i_1) (Scb a i_1) (Grid 800 i ^ 2 + l * (Grid 800 (i + 1) ^ 2 - Grid 800 i ^ 2))
    rw [← E] at A B D; rw [sum_add_distrib, ← mul_sum, ← mul_sum] at B
    --> A : … ≤ gs dW (WAc a) We (r ^ 2);  D : … ≤ gs dP (DAc a) We (r ^ 2)
    --> B : (1 - l) * ∑ i_1 ∈ range 5, … + l * ∑ i_1 ∈ range 5, … ≤ ∑ i ∈ range 5, gs dw (Scc a i) (Scb a i) (r ^ 2)
    have X := (lf_ge (Zn0 a).le e2.le h (lok c.1.1) b l0 l1 E).trans (cvx l0 l1 c.1.2.1.le c.1.2.2.le)
    --> X : Zn a / r - He2 a / r ^ 2 ≤ (1 - l) * (fWz a (Grid 800 i ^ 2) + ∑ j ∈ range 5, fSz a j (Grid 800 i ^ 2) + cW) + l * (fWl a (Grid 800 i ^ 2) (Grid 800 (i + 1) ^ 2) + ∑ j ∈ range 5, fSl a j (Grid 800 i ^ 2) (Grid 800 (i + 1) ^ 2) + cW)
    have Y := (lf_ge (Zn0 a).le e0.le h (lok c.2.1) b l0 l1 E).trans (cvx l0 l1 c.2.2.1.le c.2.2.2.le)
    --> Y : Zn a / r - eps / r ^ 2 ≤ (1 - l) * (fWz a (Grid 800 i ^ 2) + ∑ j ∈ range 5, fSz a j (Grid 800 i ^ 2) + cW + fDz a (Grid 800 i ^ 2)) + l * (fWl a (Grid 800 i ^ 2) (Grid 800 (i + 1) ^ 2) + ∑ j ∈ range 5, fSl a j (Grid 800 i ^ 2) (Grid 800 (i + 1) ^ 2) + cW + fDl a (Grid 800 i ^ 2) (Grid 800 (i + 1) ^ 2))
    simp only [show fWz a = gz dW (WAc a) We from rfl, show fWl a = glo dW (WAc a) We from rfl, show fDz a = gz dP (DAc a) We from rfl, show fDl a = glo dP (DAc a) We from rfl,
      show fSz a = fun j => gz dw (Scc a j) (Scb a j) from rfl, show fSl a = fun j => glo dw (Scc a j) (Scb a j) from rfl] at X Y
    --> X : Zn a / r - He2 a / r ^ 2 ≤ (1 - l) * (gz dW (WAc a) We (Grid 800 i ^ 2) + ∑ x ∈ range 5, gz dw (Scc a x) (Scb a x) (Grid 800 i ^ 2) + cW) + l * (glo dW (WAc a) We (Grid 800 i ^ 2) (Grid 800 (i + 1) ^ 2) + ∑ x ∈ range 5, glo dw (Scc a x) (Scb a x) (Grid 800 i ^ 2) (Grid 800 (i + 1) ^ 2) + cW)
    --> Y : Zn a / r - eps / r ^ 2 ≤ (1 - l) * (gz dW (WAc a) We (Grid 800 i ^ 2) + ∑ x ∈ range 5, gz dw (Scc a x) (Scb a x) (Grid 800 i ^ 2) + cW + gz dP (DAc a) We (Grid 800 i ^ 2)) + l * (glo dW (WAc a) We (Grid 800 i ^ 2) (Grid 800 (i + 1) ^ 2) + ∑ x ∈ range 5, glo dw (Scc a x) (Scb a x) (Grid 800 i ^ 2) (Grid 800 (i + 1) ^ 2) + cW + glo dP (DAc a) We (Grid 800 i ^ 2) (Grid 800 (i + 1) ^ 2))
    constructor <;> linarith
def HO (F : Facts) : Orb := ⟨14, fun p => lc hn (hCC p) hΦ, fun _ => Ni.lc hΦn _ _, by simp, horth F⟩
def PO (F : Facts) : Orb := ⟨dM, fun p => lc dn (CC p) Φ, fun _ => Ni.lc Φn _ _, F.sizes.2.2.2, orth F⟩
lemma S2_sum (n) (s : Finset ℕ) (F : ℕ → ℕ → ℕ → ℝ) : ∑ k ∈ s, S2 n (F k) = S2 n fun i j => ∑ k ∈ s, F k i j := by
  unfold S2; rw [sum_comm]; exact sum_congr rfl fun _ _ => sum_comm
lemma S4_sum (n) (s : Finset ℕ) (F : ℕ → ℕ → ℕ → ℕ → ℕ → ℝ) : ∑ k ∈ s, S4 n (F k) = S4 n fun i j a b => ∑ k ∈ s, F k i j a b := by simp only [S4, S2_sum]
lemma S4_cm (n) (c : ℝ) (F : ℕ → ℕ → ℕ → ℕ → ℝ) : c * S4 n F = S4 n fun i j a b => c * F i j a b := by simp only [S4, S2, mul_sum]
lemma S4_sub (n F G) : S4 n F - S4 n G = S4 n fun i j a b => F i j a b - G i j a b := by simp only [S4, S2, sum_sub_distrib]
lemma hTwo_eq : let o p := lc hn (hCC p) hΦ; S2 14 (fun a b => 2 * eri (kr hv Vc Vb) (o a) (o a) (o b) (o b) - eri (kr hv Vc Vb) (o a) (o b) (o b) (o a)) = hTwo 0 := by
  have ds i j : hD i j = hD j i := by simp only [hD, mul_comm]
  intro o
  --> o : ℕ → E3 → ℝ
  --> ⊢ (S2 14 fun a b => 2 * eri (kr hv Vc Vb) (o a) (o a) (o b) (o b) - eri (kr hv Vc Vb) (o a) (o b) (o b) (o a)) = hTwo 0
  trans S4 hn fun i j k l => (2 * (hD i j * hD k l) - hD i l * hD j k) * eri (kr hv Vc Vb) (hΦ i) (hΦ j) (hΦ k) (hΦ l)
  --> ⊢ … = S4 hn fun i j k l => (2 * (hD i j * hD k l) - hD i l * hD j k) * eri (kr hv Vc Vb) (hΦ i) (hΦ j) (hΦ k) (hΦ l)
  · rw [S2]; simp only [o, eri_lc (kr_bd _ _ Vbp) hΦn, S4_cm, S4_sub, S4_sum]
    --> ⊢ (S4 hn fun i j a b => ∑ k ∈ range 14, ∑ k_1 ∈ range 14, (2 * (hCC k i * hCC k j * hCC k_1 a * hCC k_1 b * eri (kr hv Vc Vb) (hΦ i) (hΦ j) (hΦ a) (hΦ b)) - hCC k i * hCC k_1 j * hCC k_1 a * hCC k b * eri (kr hv Vc Vb) (hΦ i) (hΦ j) (hΦ a) (hΦ b))) = …
    refine S4_cg fun i _ j _ k _ l _ => ?_
    --> i : ℕ;  x✝³ : i < hn;  j : ℕ;  x✝² : j < hn;  k : ℕ;  x✝¹ : k < hn;  l : ℕ;  x✝ : l < hn
    --> ⊢ ∑ k_1 ∈ range 14, ∑ k_2 ∈ range 14, (2 * (hCC k_1 i * hCC k_1 j * hCC k_2 k * hCC k_2 l * …) - hCC k_1 i * hCC k_2 j * hCC k_2 k * hCC k_1 l * eri (kr hv Vc Vb) (hΦ i) (hΦ j) (hΦ k) (hΦ l)) = (2 * (hD i j * hD k l) - hD i l * hD j k) * eri (kr hv Vc Vb) (hΦ i) (hΦ j) (hΦ k) (hΦ l)
    simp only [hD, sum_mul_sum]; simp only [mul_sum, ← sum_sub_distrib, sum_mul]; /-> ⊢ … = ∑ x ∈ range 14, ∑ i_1 ∈ range 14, (2 * (hCC x i * hCC x j * (hCC i_1 k * hCC i_1 l)) - hCC x i * hCC x l * (hCC i_1 j * hCC i_1 k)) * … -/ exact S2_cg (by intros; /-> a✝¹ : p✝ < 14;  a✝ : q✝ < 14  ⊢ 2 * (hCC p✝ i * hCC p✝ j * hCC q✝ k * hCC q✝ l * …) - hCC p✝ i * hCC q✝ j * hCC q✝ k * hCC p✝ l * … = (2 * (hCC p✝ i * hCC p✝ j * (hCC q✝ k * hCC q✝ l)) - hCC p✝ i * hCC p✝ l * (hCC q✝ j * hCC q✝ k)) * … -/ ring)
  --> ⊢ (S4 hn fun i j k l => (2 * (hD i j * hD k l) - hD i l * hD j k) * eri (kr hv Vc Vb) (hΦ i) (hΦ j) (hΦ k) (hΦ l)) = hTwo 0
  rw [S4_tri _ (fun i j k l => eri (kr hv Vc Vb) (hΦ i) (hΦ j) (hΦ k) (hΦ l)) _ (fun _ _ _ _ => eri_l ..) (fun _ _ _ _ => eri_r ..), S2_tri]
  simp only [hTwo]; rw [mul_sum]; refine sum_congr rfl fun t _ => ?_
  --> t : ℕ;  x✝ : t ∈ range (tri (tri hn))  ⊢ (long)
  generalize pa t = u; generalize pb t = v
  --> u v : ℕ  ⊢ (long)
  rw [eri_s (kr_sw _ _ _) (hΦ (pa v)), hII_eq _ _ Vbp]
  simp only [P3, ds (pb u) (pa u), ds (pb v) (pa v), ds (pa v) (pa u), ds (pa v) (pb u), ds (pb v) (pa u), ds (pb v) (pb u)]; ring
lemma upper (F : Facts) {E : ℝ} (H : ∀ f, ContDiff ℝ (⊤ : ℕ∞) f → HasCompactSupport f → Anti f → E * ∫ x, f x^2 ≤ En f) :
    E ≤ 2 * ((1+108*eps) * S2 hn (fun i j => hD i j * hMT i j) - S2 hn (fun i j => hD i j * hV i j)) + hTwo 0 + 756*eps + Enuc := by
  let U := lc 6 Zn fun a => lc hu Uc fun m => (iso (Ub m) (Ub0' m) (Rn a)).f
  have n1 a := Ni.lc (fun m => (iso (Ub m) (Ub0' m) (Rn a)).fn) hu Uc
  --> n1 : ∀ (a : ℕ), Ni (lc hu Uc fun m => (iso (Ub m) ⋯ (Rn a)).f)
  have Un : Ni U := Ni.lc n1 _ _
  let c := (Enuc + 756*eps - E)/28
  have L a : Lap ((HO F).o a) _ := Lap.lc (fun i => (hGA i).lap) hn (hCC a)
  --> L : ∀ (a : ℕ), Lap ((HO F).o a) (lc hn (hCC a) fun i => (hGA i).t)
  have bu := (Bd.const c).add ((Bd.const (-1)).mul Un.bd)
  --> bu : Bd fun x => c + -1 * U x
  have bv := kr_bd hv Vc Vbp
  --> bv : Bd (kr hv Vc Vb)
  have := slater (HO F) rfl (fun a => by simp only [HO]; unfold lc; exact ContDiff.sum fun i _ => contDiff_const.mul (hGA i).cd) (fun a => (L a).s) bv bu (1+108*eps) fun f cd cs an => by
    --> f : Cf → ℝ;  cd : ContDiff ℝ (↑⊤) f;  cs : HasCompactSupport f;  an : Anti f
    --> ⊢ 0 ≤ (1 + 108 * eps) * KE f + ∫ (x : Cf), (∑ i, (c + -1 * U (x i)) + 1 / 2 * od fun i j => kr hv Vc Vb (x i, x j)) * f x ^ 2
    have s := Sm.cs av cd cs
    --> s : Sm av f
    have i := (((Bd.sum (s := univ) fun i => bu.comp (continuous_apply (A := fun _ : Fin 28 => E3) i)).add ((Bd.const (1/2)).mul (Bd.sum (s := univ) fun i => Bd.sum (s := univ.erase i) fun j => bv.comp (u := fun x : Cf => (x i, x j)) (by fun_prop)))).ni s.n.sq).h
    --> i : HI volume (fun x => (∑ i, (c + -1 * U (x i)) + 1 / 2 * ∑ i, ∑ i_1 ∈ univ.erase i, kr hv Vc Vb (x i, x i_1)) * f x ^ 2) (∫ (x : Fin 28 → E3), (∑ i, (c + -1 * U (x i)) + 1 / 2 * ∑ i, ∑ i_1 ∈ univ.erase i, kr hv Vc Vb (x i, x i_1)) * f x ^ 2)
    have A := ((((HI.od fun i j n => ((hee s n).sub ((hi (hardy2 s n).1).cm eps)).cg (g := fun x => ((√(r2 (x i) (x j)))⁻¹ - eps * (r2 (x i) (x j))⁻¹) * f x^2) (fun x => by ring) rfl).cm (1/2)).sub (HI.sm univ (hen s))).add (s.n.sq.h.cm (Enuc - E))).ae i (by
      --> ⊢ ∀ᵐ (x : Cf), 1 / 2 * ((od fun i j => (√(r2 (x i) (x j)))⁻¹ - eps * (r2 (x i) (x j))⁻¹) * f x ^ 2) - (∑ i, Vn (x i)) * f x ^ 2 + (Enuc - E) * f x ^ 2 ≤ (∑ i, (c + -1 * U (x i)) + 1 / 2 * ∑ i, ∑ i_1 ∈ univ.erase i, kr hv Vc Vb (x i, x i_1)) * f x ^ 2
      filter_upwards [ae_all_iff.2 fun i => ae_all_iff.2 fun a => ae_nuc i (NP a), ae_all_iff.2 fun i => ae_all_iff.2 fun j => Filter.eventually_imp_distrib_left.2 (@ae_pair i j)] with x a b
      --> x : Cf;  a : ∀ (i : Fin 28) (i_1 : ℕ), 0 < r2 (x i) (NP i_1)
      --> b : ∀ (i i_1 : Fin 28), i ≠ i_1 → 0 < r2 (x i) (x i_1)
      have X := od_le (F := fun i j => (√(r2 (x i) (x j)))⁻¹ - eps * (r2 (x i) (x j))⁻¹) (G := fun i j => kr hv Vc Vb (x i, x j)) fun i j n => by
        --> i j : Fin 28;  n : i ≠ j  ⊢ (√(r2 (x i) (x j)))⁻¹ - eps * (r2 (x i) (x j))⁻¹ ≤ kr hv Vc Vb (x i, x j)
        simpa only [Real.sq_sqrt (r2_nn _ _), div_eq_mul_inv, one_mul, kr] using (radV F (Real.sqrt_pos.2 (b i j n))).1
      --> X : (od fun i j => (√(r2 (x i) (x j)))⁻¹ - eps * (r2 (x i) (x j))⁻¹) ≤ od fun i j => kr hv Vc Vb (x i, x j)
      have Y := sum_le_sum fun i (_ : i ∈ univ) => show (c - 27*eps) - Vn (x i) ≤ c + -1 * U (x i) by
        have : U (x i) ≤ ∑ k ∈ range 6, Zn k * ((√(r2 (x i) (NP k)))⁻¹ + eps) := sum_le_sum fun k _ => mul_le_mul_of_nonneg_left (by
          --> k : ℕ;  x✝ : k ∈ range 6
          --> ⊢ (fun a => lc hu Uc fun m => (iso (Ub m) ⋯ (Rn a)).f) k (x i) ≤ (√(r2 (x i) (NP k)))⁻¹ + eps
          simpa only [Real.sq_sqrt (r2_nn _ _), one_div, lc, iso_f, gs, NP] using (radV F (Real.sqrt_pos.2 (a i k))).2) (Zn0 k).le
        have z : ∑ k ∈ range 6, Zn k = 27 := by norm_num [sum_range_succ, Zn]
        simp only [mul_add, sum_add_distrib, ← sum_mul, z] at this; unfold Vn; /-> this : U (x i) ≤ ∑ x_1 ∈ range 6, Zn x_1 * (√(r2 (x i) (NP x_1)))⁻¹ + 27 * eps  ⊢ c - 27 * eps - ∑ a ∈ range 6, Zn a * (√(r2 (x i) (NP a)))⁻¹ ≤ c + -1 * U (x i) -/ linarith
      --> Y : ∑ i, (c - 27 * eps - Vn (x i)) ≤ ∑ i, (c + -1 * U (x i))
      rw [sum_sub_distrib, sum_const, card_univ, Fintype.card_fin, nsmul_eq_mul] at Y; push_cast at Y
      --> Y : 28 * (c - 27 * eps) - ∑ x_1, Vn (x x_1) ≤ ∑ i, (c + -1 * U (x i))
      have X := mul_le_mul_of_nonneg_right X (sq_nonneg (f x)); have Y := mul_le_mul_of_nonneg_right Y (sq_nonneg (f x))
      --> X : … * f x ^ 2 ≤ (od fun i j => kr hv Vc Vb (x i, x j)) * f x ^ 2
      --> Y : (28 * (c - 27 * eps) - ∑ x_1, Vn (x x_1)) * f x ^ 2 ≤ (∑ i, (c + -1 * U (x i))) * f x ^ 2
      simp only [od, c] at X Y ⊢; linarith)
    --> A : (1 / 2 * od fun i j => Vee f i j - eps * ∫ (x : Cf), (r2 (x i) (x j))⁻¹ * f x ^ 2) - ∑ i, Ven f i + (Enuc - E) * ∫ (x : Cf), f x ^ 2 ≤ ∫ (x : Fin 28 → E3), (∑ i, (c + -1 * U (x i)) + 1 / 2 * ∑ i, ∑ i_1 ∈ univ.erase i, kr hv Vc Vb (x i, x i_1)) * f x ^ 2
    have B := mul_le_mul_of_nonneg_left (od_le fun i j n => (hardy2 s n).2) eps0.le
    --> B : (eps * od fun i j => ∫ (x : Cf), (r2 (x i) (x j))⁻¹ * f x ^ 2) ≤ eps * od fun i j => 8 * Ki f i
    have C : od (fun i _ => 8 * Ki f i) = 216 * KE f := by rw [od_eq, KE_eq]; simp [← mul_sum]; /-> ⊢ 28 * (8 * ∑ i, Ki f i) - 8 * ∑ i, Ki f i = 216 * ∑ i, Ki f i -/ ring
    --> C : (od fun i x => 8 * Ki f i) = 216 * KE f
    have D := H f cd cs an
    --> D : E * ∫ (x : Cf), f x ^ 2 ≤ En f
    rw [C] at B; simp only [En, od, sum_sub_distrib, ← mul_sum] at A B D ⊢; linarith
  --> this : 0 ≤ 2 * ∑ a ∈ range 14, ((1 + 108 * eps) * Tk ((HO F).o a) + ∫ (y : E3), (c + -1 * U y) * ((HO F).o a y * (HO F).o a y)) + S2 14 fun a b => 2 * eri (kr hv Vc Vb) ((HO F).o a) ((HO F).o a) ((HO F).o b) ((HO F).o b) - eri (kr hv Vc Vb) ((HO F).o a) ((HO F).o b) ((HO F).o b) ((HO F).o a)
  have e a (h : a ∈ range 14) : (1+108*eps) * Tk ((HO F).o a) + ∫ y, (c + -1 * U y) * ((HO F).o a y * (HO F).o a y) = (1+108*eps) * bf hn hMT (hCC a) (hCC a) + (c - bf hn hV (hCC a) (hCC a)) := by
    have n := (HO F).n a
    --> n : Ni ((HO F).o a)
    refine congrArg₂ _ (congrArg _ ?_) ((((n.p n).cm c).sub (n.p (n.mul Un))).eq (fun _ => by ring) ?_)
    --> ⊢ Tk ((HO F).o a) = bf hn hMT (hCC a) (hCC a)
    · rw [(L a).tk]; /-> ⊢ ip (lc hn (hCC a) fun i => (hGA i).t) ((HO F).o a) = bf hn hMT (hCC a) (hCC a) -/ simp only [HO, ip_ll (fun i => (hGA i).tn) hΦn, hMT_eq]
    --> ⊢ c - bf hn hV (hCC a) (hCC a) = c * ip ((HO F).o a) ((HO F).o a) - ip ((HO F).o a) fun x => (HO F).o a x * U x
    · rw [(HO F).orth a (mem_range.1 h) a (mem_range.1 h), if_pos rfl, mul_one]; congr 1
      --> ⊢ bf hn hV (hCC a) (hCC a) = ip ((HO F).o a) fun x => (HO F).o a x * U x
      simp only [HO]; rw [← lc_mul, ip_ll hΦn fun i => (hΦn i).mul Un]
      --> ⊢ bf hn hV (hCC a) (hCC a) = bf hn (fun i j => ip (hΦ i) fun x => hΦ j x * U x) (hCC a) (hCC a)
      refine bf_cg (fun i _ j _ => ?_) _ _
      --> i : ℕ;  x✝¹ : i < hn;  j : ℕ;  x✝ : j < hn  ⊢ hV i j = ip (hΦ i) fun x => hΦ j x * U x
      simp only [U, ip_w n1 (hΦn i) (hΦn j), ip_w (fun m => Ga.fn _) (hΦn i) (hΦn j)]
      --> ⊢ hV i j = ∑ x ∈ range 6, Zn x * ∑ w ∈ range hu, Uc w * ip (hΦ i) fun x_1 => hΦ j x_1 * (iso (Ub w) ⋯ (Rn x)).f x_1
      simp only [hΦ, Ga.fff, mul_sum, ← mul_assoc]; /-> ⊢ hV i j = ∑ x ∈ range 6, ∑ x_1 ∈ range hu, Zn x * Uc x_1 * P3 ((hGA i).S' (hGA j) (iso (Ub x_1) ⋯ (Rn x))) -/ rfl
  have d A : ∑ a ∈ range 14, bf hn A (hCC a) (hCC a) = S2 hn fun i j => hD i j * A i j :=
    (S2_sum ..).trans (S2_cg fun _ _ _ _ => by rw [hD, sum_mul]; /-> A : ℕ → ℕ → ℝ;  x✝³ : ℕ;  x✝² : x✝³ < hn;  x✝¹ : ℕ;  x✝ : x✝¹ < hn  ⊢ ∑ k ∈ range 14, hCC k x✝³ * A x✝³ x✝¹ * hCC k x✝¹ = ∑ i ∈ range 14, hCC i x✝³ * hCC i x✝¹ * A x✝³ x✝¹ -/ exact sum_congr rfl fun _ _ => by ring)
  rw [sum_congr rfl e, sum_add_distrib, sum_sub_distrib, ← mul_sum, d, d, sum_const, card_range, nsmul_eq_mul] at this
  --> this : 0 ≤ 2 * (((1 + 108 * eps) * S2 hn fun i j => hD i j * hMT i j) + (↑14 * c - S2 hn fun i j => hD i j * hV i j)) + …
  have t := hTwo_eq; simp only [HO, c] at this t; push_cast at this; linarith
end Glue1
section Glue2
open Numerics Function
def WG (w : ℕ) : Ga := iso (We w) (We0 w) (Wr w)
def Wp := lc dW Wc fun w => (WG w).f
def Dp := lc dP Numerics.Dc fun w => (WG w).f
lemma Wpn : Ni Wp := Ni.lc (fun _ => Ga.fn _) _ _
lemma Dpn : Ni Dp := Ni.lc (fun _ => Ga.fn _) _ _
lemma by_atom (n c x) : lc n c (fun w => (WG w).f) x = ∑ a ∈ range 6, gs n (fun w => if Wa w % 6 = a then c w else 0) We (r2 x (NP a)) := by
  unfold gs; rw [sum_comm]; refine sum_congr rfl fun w _ => ?_
  --> w : ℕ;  x✝ : w ∈ range n
  --> ⊢ c w * (fun w => (WG w).f) w x = ∑ x_1 ∈ range 6, (fun w => if Wa w % 6 = x_1 then c w else 0) w * Real.exp (-We w * r2 x (NP x_1))
  simp only [ite_mul, zero_mul, sum_ite_eq, mem_range, Nat.mod_lt _ (show 0 < 6 by simp), if_true, WG, iso_f]; /-> ⊢ c w * Real.exp (-We w * r2 x (pt (Wr w))) = c w * Real.exp (-We w * r2 x (NP (Wa w % 6))) -/ rfl
lemma Wp_eq (x) : Wp x = ∑ a ∈ range 6, gs dW (WAc a) We (r2 x (NP a)) := by_atom ..
lemma Dp_eq (x) : Dp x = ∑ a ∈ range 6, gs dP (DAc a) We (r2 x (NP a)) := by_atom ..
lemma tiny0 : 0 < tiny := by norm_num [tiny]
def Hp (x : E3) := ∑ a ∈ range 6, He1 a / (r2 x (NP a) + tiny)
lemma Hp_bd : Bd Hp := by
  have t := tiny0
  --> t : 0 < tiny
  unfold Hp; refine Bd.sum fun a => ⟨Continuous.div continuous_const (by unfold r2; fun_prop) fun x => by have := r2_nn x (NP a); positivity, |He1 a|/tiny, fun x => ?_⟩
  --> a : ℕ;  x : E3  ⊢ |He1 a / (r2 x (NP a) + tiny)| ≤ |He1 a| / tiny
  have := r2_nn x (NP a); rw [abs_div]; gcongr; /-> this : 0 ≤ r2 x (NP a)  ⊢ tiny ≤ |r2 x (NP a) + tiny| -/ linarith [le_abs_self (r2 x (NP a) + tiny)]
lemma Ds0 (b) : 0 < Ds b := by unfold Ds un; /-> ⊢ 0 < 224 / 67108864 * ↑(Sz b + 1) -/ positivity
def Qb (b : ℕ) : Cube := ⟨pt (Lo b), Ds b, Ds0 b⟩
lemma sup1 (F : Facts) {a} (ha : a < 6) (l x : E3) (h : ℝ) (H : ∀ k, l k ≤ x k ∧ x k ≤ l k + h) :
    gs dW (WAc a) We (r2 x (NP a)) - He1 a / (r2 x (NP a) + tiny) ≤ Sup1 a (l 0) (l 1) (l 2) h := by
  have A : ∑ k, Near1 (l k - NP a k) h ≤ r2 x (NP a) := sum_le_sum fun k _ => by
    --> k : Fin 3;  x✝ : k ∈ univ  ⊢ Near1 (l k - NP a k) h ≤ (x k - NP a k) ^ 2
    rw [Near1, ← sq_abs (x k - _)]; refine pow_le_pow_left₀ (le_max_left _ _) ?_ 2
    --> ⊢ max 0 (max (l k - NP a k) (-(l k - NP a k + h))) ≤ |x k - NP a k|
    exact max_le (abs_nonneg _) (max_le (by linarith [le_abs_self (x k - NP a k), (H k).1]) (by linarith [neg_le_abs (x k - NP a k), (H k).2]))
  have B : r2 x (NP a) ≤ ∑ k, Far1 (l k - NP a k) h := sum_le_sum fun k _ =>
    sq_le_sq' (by linarith [le_max_right (l k - NP a k + h) (-(l k - NP a k)), (H k).1]) (le_max_of_le_left (by linarith [(H k).2]))
  rw [Fin.sum_univ_three] at A B
  --> A : Near1 (l 0 - NP a 0) h + Near1 (l 1 - NP a 1) h + Near1 (l 2 - NP a 2) h ≤ r2 x (NP a)
  --> B : r2 x (NP a) ≤ Far1 (l 0 - NP a 0) h + Far1 (l 1 - NP a 1) h + Far1 (l 2 - NP a 2) h
  have K {s t r : ℝ} (r0 : 0 ≤ r) (A : s ≤ r) (B : r ≤ t) : gs dW (WAc a) We r - He1 a/(r+tiny) ≤ -min (fNz a s) (fNl a s t) - He1 a/(t+tiny) := by
    obtain ⟨l, l0, l1, E⟩ := lam_ex A B
    --> H : ∀ (k : Fin 3), l✝ k ≤ x k ∧ x k ≤ l✝ k + h
    --> A✝ : Near1 (l✝ 0 - NP a 0) h + Near1 (l✝ 1 - NP a 1) h + Near1 (l✝ 2 - NP a 2) h ≤ r2 x (NP a)
    --> B✝ : r2 x (NP a) ≤ Far1 (l✝ 0 - NP a 0) h + Far1 (l✝ 1 - NP a 1) h + Far1 (l✝ 2 - NP a 2) h;  l : ℝ
    --> l0 : 0 ≤ l;  l1 : l ≤ 1;  E : r = s + l * (t - s)
    have C : (1-l) * fNz a s + l * fNl a s t ≤ _ := glo_le dW (fun m => -WAc a m) (fun m => (We0 m).le) (A.trans B) l0 l1
    --> C : (1 - l) * fNz a s + l * fNl a s t ≤ gs dW (fun m => -WAc a m) We (s + l * (t - s))
    rw [← E, gs_neg] at C
    --> C : (1 - l) * fNz a s + l * fNl a s t ≤ -gs dW (WAc a) We r
    have := tiny0; have := (F.tailW a ha).1
    --> this✝ : 0 < tiny;  this : 0 < He1 a
    have : He1 a/(t+tiny) ≤ He1 a/(r+tiny) := by gcongr
    linarith [cvx l0 l1 (min_le_left (fNz a s) (fNl a s t)) (min_le_right (fNz a s) (fNl a s t))]
  exact K (r2_nn _ _) A B
lemma sum_blk (n m) (f : ℕ → ℝ) : ∑ x ∈ range (n*m), f x = ∑ b ∈ range n, ∑ c ∈ range m, f (b*m+c) := by
  induction n with
  | zero => simp
  | succ n ih => rw [Nat.succ_mul, sum_range_add, ih, sum_range_succ]
lemma cancel (F : Facts) (k : Fin 3) (G : ℕ → E3 → ℝ) :
    let T b := ∑ c ∈ range 8, sgn c * G (Lk b k (bit c k)) fun j => (Qb b).l j + bit c j * (Qb b).s
    ∑ b ∈ range dB, T b = T dB := by
  intro T
  --> T : ℕ → ℝ  ⊢ ∑ b ∈ range dB, T b = T dB
  let g x : ℝ := (if Par x = 1 then 1 else -1) * G (Lnk x k) fun j => Co j (Cor x j)
  have M x (h : x ∈ range ((dB+1)*8)) := F.mate k k.2 x (mem_range.1 h)
  --> M : ∀ x ∈ range ((dB + 1) * 8), Mate (↑k) x < (dB + 1) * 8 ∧ Mate (↑k) (Mate (↑k) x) = x ∧ Par x + Par (Mate (↑k) x) = 1 ∧ Lnk (Mate (↑k) x) ↑k = Lnk x ↑k ∧ ∀ j < 3, Cor (Mate (↑k) x) j = Cor x j
  have Z : ∑ x ∈ range ((dB+1)*8), g x = 0 := sum_involution (fun x _ => Mate k x) (fun x h => by
    --> x : ℕ;  h : x ∈ range ((dB + 1) * 8)  ⊢ g x + g (Mate (↑k) x) = 0
    obtain ⟨_, _, p, l, c⟩ := M x h
    --> left✝¹ : Mate (↑k) x < (dB + 1) * 8;  left✝ : Mate (↑k) (Mate (↑k) x) = x
    --> p : Par x + Par (Mate (↑k) x) = 1;  l : Lnk (Mate (↑k) x) ↑k = Lnk x ↑k
    --> c : ∀ j < 3, Cor (Mate (↑k) x) j = Cor x j
    have c' (j : Fin 3) := c j j.2
    --> c' : ∀ (j : Fin 3), Cor (Mate (↑k) x) ↑j = Cor x ↑j
    simp only [g, l, c']; split_ifs <;> first | omega | ring) (fun x h _ e => by have := (M x h).2.2.1; rw [e] at this; omega) (fun x h => mem_range.2 (M x h).1) fun x h => (M x h).2.1
  have e b : ∑ c ∈ range 8, g (b*8+c) = (if b = dB then -1 else 1) * T b := by
    rw [mul_sum]; refine sum_congr rfl fun c h => ?_
    --> c : ℕ;  h : c ∈ range 8
    --> ⊢ g (b * 8 + c) = (if b = dB then -1 else 1) * (sgn c * G (Lk b (↑k) (bit c ↑k)) fun j => (Qb b).l j + ↑(bit c ↑j) * (Qb b).s)
    have h := mem_range.1 h
    --> h : c < 8
    simp only [g, Par, Lnk, Cor, show (b*8+c)/8 = b by omega, show (b*8+c)%8 = c by omega, show Bit = bit from rfl]
    --> ⊢ ((if (bit c 0 + bit c 1 + bit c 2 + if b = dB then 1 else 0) % 2 = 1 then 1 else -1) * G (Lk b (↑k) (bit c ↑k)) fun j => Co (↑j) (Pos b ↑j + bit c ↑j * (Sz b + 1))) = …
    rw [← mul_assoc]; congr 1
    --> ⊢ … = (if b = dB then -1 else 1) * sgn c
    · unfold sgn; /-> ⊢ … = (if b = dB then -1 else 1) * if (bit c 0 + bit c 1 + bit c 2) % 2 = 1 then 1 else -1 -/ split_ifs <;> first | omega | norm_num
    --> ⊢ (G (Lk b (↑k) (bit c ↑k)) …) = …
    · congr 1; ext j; simp only [Qb, pt, Lo, Co, Ds]; push_cast; /-> j : Fin 3  ⊢ Rn 2 ↑j - 112 + un * (↑(Pos b ↑j) + ↑(bit c ↑j) * (↑(Sz b) + 1)) = Rn 2 ↑j - 112 + un * ↑(Pos b ↑j) + ↑(bit c ↑j) * (un * (↑(Sz b) + 1)) -/ ring
  rw [sum_blk, sum_range_succ, e, if_pos rfl, sum_congr rfl (g := T) fun b h => by rw [e, if_neg (mem_range.1 h).ne, one_mul]] at Z
  --> Z : (range dB).sum T + -1 * T dB = 0
  linarith
lemma Qlo (b) (k : Fin 3) : Co k 0 ≤ (Qb b).l k := by simp only [Qb, pt, Lo, Co, un]; gcongr; /-> ⊢ 0 ≤ Pos b ↑k -/ simp
lemma tile (F : Facts) {g} (c : Continuous g) : ∑ b ∈ range dB, (Qb b).I g = (Qb dB).I g := by
  have e b : (Qb b).I g = _ := corners (fun k => Co k 0) (Qb b).l (fun _ => (Qb b).s) (Qlo b) (fun _ => (Qb b).p.le) c
  --> e : ∀ (b : ℕ), (Qb b).I g = ∑ c ∈ range 8, sgn c * ∫ (x : E3) in cbox (fun k => Co (↑k) 0) fun k => (Qb b).l k + ↑(bit c ↑k) * (Qb b).s, g x
  simp only [e]; /-> ⊢ ∑ x ∈ range dB, ∑ c ∈ range 8, sgn c * ∫ (x : E3) in cbox (fun k => Co (↑k) 0) fun k => (Qb x).l k + ↑(bit c ↑k) * (Qb x).s, g x = ∑ c ∈ range 8, sgn c * ∫ (x : E3) in cbox (fun k => Co (↑k) 0) fun k => (Qb dB).l k + ↑(bit c ↑k) * (Qb dB).s, g x -/ exact cancel F 0 fun _ h => ∫ x in cbox (fun k => Co k 0) h, g x
lemma faces (F : Facts) {f} (c : Continuous f) (J : ℕ → ℝ) (z : J 0 = 0) (k : Fin 3) :
    ∑ b ∈ range dB, (J (Lk b k 1) * (Qb b).Face f k ((Qb b).l k + (Qb b).s) - J (Lk b k 0) * (Qb b).Face f k ((Qb b).l k)) = 0 := by
  have e b := face_corners (Qb b) (fun k => Co k 0) (Qlo b) c k fun s => J (Lk b k s)
  --> e : ∀ (b : ℕ), J (Lk b (↑k) 1) * (Qb b).Face f k ((Qb b).l k + (Qb b).s) - J (Lk b (↑k) 0) * (Qb b).Face f k ((Qb b).l k) = ∑ c ∈ range 8, sgn c * (J (Lk b (↑k) (bit c ↑k)) * ∫ (x : E3) in cbox (update (fun k => Co (↑k) 0) k 0) (update (fun k => (Qb b).l k + ↑(bit c ↑k) * (Qb b).s) k 1), f (update x k ((Qb b).l k + ↑(bit c ↑k) * (Qb b).s)))
  simp only [e]
  --> ⊢ ∑ x ∈ range dB, ∑ c ∈ range 8, sgn c * (J (Lk x (↑k) (bit c ↑k)) * ∫ (x_1 : E3) in cbox (update (fun k => Co (↑k) 0) k 0) (update (fun k => (Qb x).l k + ↑(bit c ↑k) * (Qb x).s) k 1), f (update x_1 k ((Qb x).l k + ↑(bit c ↑k) * (Qb x).s))) = 0
  refine (cancel F k fun t h => J t * ∫ x in cbox (update (fun k : Fin 3 => Co k 0) k 0) (update h k 1), f (update x k (h k))).trans ((e dB).symm.trans ?_)
  --> ⊢ J (Lk dB (↑k) 1) * (Qb dB).Face f k ((Qb dB).l k + (Qb dB).s) - J (Lk dB (↑k) 0) * (Qb dB).Face f k ((Qb dB).l k) = 0
  simp [(F.big k k.2).1, (F.big k k.2).2.1, z]
lemma fv (F : Facts) (m : ℕ → ℝ) : ∃ J : ℕ → ℝ, J 0 = 0 ∧
    ∑ b ∈ range dB, (∑ k : Fin 3, (2*(J (Lk b k 1) - J (Lk b k 0))*Ds b^2*m b + Rs b*(J (Lk b k 0)^2+J (Lk b k 1)^2)) + Wb b*Ds b^3*m b^2) ≤ ∑ j ∈ range dK, (∑ b ∈ range dB, BL b j * m b)^2 := by
  let S t := ∑ x ∈ range (dB*6), if Fl x = t then Fd x * m (x/6) else 0
  let J t := -Gl t * S t
  refine ⟨J, by simp [J, Gl], ?_⟩
  --> ⊢ ∑ b ∈ range dB, (∑ k, (2 * (J (Lk b (↑k) 1) - J (Lk b (↑k) 0)) * Ds b ^ 2 * m b + Rs b * (J (Lk b (↑k) 0) ^ 2 + J (Lk b (↑k) 1) ^ 2)) + Wb b * Ds b ^ 3 * m b ^ 2) ≤ ∑ j ∈ range dK, (∑ b ∈ range dB, BL b j * m b) ^ 2
  let A a b := ∑ f ∈ range 6, ∑ g ∈ range 6, if Fl (b*6+g) = Fl (a*6+f) then Gl (Fl (a*6+f)) * Fd (a*6+f) * Fd (b*6+g) else 0
  have eF : FV = fun a b => A a b + ∑ j ∈ range dK, BL a j * BL b j - Wb a*Ds a^3*Dl a b := rfl
  have sy a b : FV a b = FV b a := by
    simp only [eF]; /-> ⊢ A a b + ∑ j ∈ range dK, BL a j * BL b j - Wb a * Ds a ^ 3 * Dl a b = A b a + ∑ j ∈ range dK, BL b j * BL a j - Wb b * Ds b ^ 3 * Dl b a -/ refine congrArg₂ _ (congrArg₂ _ (sum_comm.trans (S2_cg fun _ _ _ _ => by grind)) (by simp only [mul_comm])) (by unfold Dl; /-> ⊢ (Wb a * Ds a ^ 3 * if a = b then 1 else 0) = Wb b * Ds b ^ 3 * if b = a then 1 else 0 -/ grind)
  have P : 0 ≤ bf dB _ m m := F.fv m
  --> P : 0 ≤ bf dB (fun a b => if b < a then 2 * FV a b else if a = b then FV a b else 0) m m
  rw [bf_low, bf_cg (B := FV) (fun a _ b _ => by simp [sy b a]), eF, bf_sub, bf_add, bf_sum _ (range dK), bf_dg] at P
  --> P : 0 ≤ bf dB A m m + ∑ k ∈ range dK, bf dB (fun a b => BL a k * BL b k) m m - ∑ i ∈ range dB, Wb i * Ds i ^ 3 * m i ^ 2
  simp only [bf_r1] at P
  --> P : 0 ≤ bf dB A m m + ∑ x ∈ range dK, (∑ i ∈ range dB, BL i x * m i) ^ 2 - …
  have dv (b : ℕ) {c} (h : c ∈ range 6) : (b*6+c)/6 = b := by have := mem_range.1 h; /-> this : c < 6 -/ omega
  have fib (w g : ℕ → ℝ) : ∑ x ∈ range (dB*6), w (Fl x) * g x = ∑ t ∈ (range (dB*6)).image Fl, w t * ∑ x ∈ range (dB*6), if Fl x = t then g x else 0 := by
    simp only [mul_sum]; rw [sum_comm]; /-> ⊢ … = ∑ y ∈ range (dB * 6), ∑ x ∈ image Fl (range (dB * 6)), w x * if Fl y = x then g y else 0 -/ exact sum_congr rfl fun x h => by simp only [mul_ite, mul_zero, sum_ite_eq, mem_image_of_mem Fl h, if_true]
  have e1 : bf dB A m m = ∑ x ∈ range (dB*6), -J (Fl x) * (Fd x * m (x/6)) := by
    rw [sum_blk]; refine sum_congr rfl fun a _ => ?_
    --> a : ℕ;  x✝ : a ∈ range dB
    --> ⊢ ∑ j ∈ range dB, m a * A a j * m j = ∑ c ∈ range 6, -J (Fl (a * 6 + c)) * (Fd (a * 6 + c) * m ((a * 6 + c) / 6))
    simp only [J, neg_mul (Gl _), neg_neg]; simp only [A, S, sum_blk, mul_sum, sum_mul]; rw [sum_comm]
    --> ⊢ ∑ y ∈ range 6, ∑ x ∈ range dB, ∑ i ∈ range 6, (m a * if Fl (x * 6 + i) = Fl (a * 6 + y) then Gl (Fl (a * 6 + y)) * Fd (a * 6 + y) * Fd (x * 6 + i) else 0) * m x = ∑ x ∈ range 6, ∑ x_1 ∈ range dB, ∑ i ∈ range 6, (Gl (Fl (a * 6 + x)) * if Fl (x_1 * 6 + i) = Fl (a * 6 + x) then Fd (x_1 * 6 + i) * m ((x_1 * 6 + i) / 6) else 0) * (Fd (a * 6 + x) * m ((a * 6 + x) / 6))
    refine sum_congr rfl fun f hf => sum_congr rfl fun b _ => sum_congr rfl fun g hg => ?_
    --> f : ℕ;  hf : f ∈ range 6;  b : ℕ;  x✝ : b ∈ range dB;  g : ℕ;  hg : g ∈ range 6
    --> ⊢ (m a * if Fl (b * 6 + g) = Fl (a * 6 + f) then Gl (Fl (a * 6 + f)) * Fd (a * 6 + f) * Fd (b * 6 + g) else 0) * m b = (Gl (Fl (a * 6 + f)) * if Fl (b * 6 + g) = Fl (a * 6 + f) then Fd (b * 6 + g) * m ((b * 6 + g) / 6) else 0) * (Fd (a * 6 + f) * m ((a * 6 + f) / 6))
    rw [dv a hf, dv b hg]; /-> ⊢ … = (Gl (Fl (a * 6 + f)) * if Fl (b * 6 + g) = Fl (a * 6 + f) then Fd (b * 6 + g) * m b else 0) * (Fd (a * 6 + f) * m a) -/ split_ifs <;> ring
  have e2 : ∑ x ∈ range (dB*6), J (Fl x)^2 * Rs (x/6) = ∑ x ∈ range (dB*6), -J (Fl x) * (Fd x * m (x/6)) := by
    rw [fib (J ·^2), fib (-J ·)]; refine sum_congr rfl fun t _ => ?_
    --> t : ℕ;  x✝ : t ∈ image Fl (range (dB * 6))
    --> ⊢ (J t ^ 2 * ∑ x ∈ range (dB * 6), if Fl x = t then Rs (x / 6) else 0) = -J t * ∑ x ∈ range (dB * 6), if Fl x = t then Fd x * m (x / 6) else 0
    have : Gl t^2 * ∑ x ∈ range (dB*6), (if Fl x = t then Rs (x/6) else 0) = Gl t := by
      unfold Gl; generalize (∑ x ∈ range (dB*6), (if Fl x = t then Rs (x/6) else 0)) = r
      --> r : ℝ  ⊢ (if t = 0 then 0 else 1 / r) ^ 2 * r = if t = 0 then 0 else 1 / r
      split_ifs; simp; by_cases h : r = 0; simp [h]; /-> h✝ : ¬t = 0;  h : ¬r = 0  ⊢ (1 / r) ^ 2 * r = 1 / r -/ field_simp
    show (-Gl t * S t)^2 * _ = -(-Gl t * S t) * S t
    --> ⊢ ((-Gl t * S t) ^ 2 * ∑ x ∈ range (dB * 6), if Fl x = t then Rs (x / 6) else 0) = -(-Gl t * S t) * S t
    linear_combination S t^2 * this
  have e3 : ∑ b ∈ range dB, ∑ k : Fin 3, (2*(J (Lk b k 1) - J (Lk b k 0))*Ds b^2*m b + Rs b*(J (Lk b k 0)^2+J (Lk b k 1)^2)) = ∑ x ∈ range (dB*6), (J (Fl x)^2 * Rs (x/6) - 2 * (-J (Fl x) * (Fd x * m (x/6)))) := by
    rw [sum_blk]; refine sum_congr rfl fun b _ => ?_
    --> b : ℕ;  x✝ : b ∈ range dB
    --> ⊢ … = ∑ c ∈ range 6, (J (Fl (b * 6 + c)) ^ 2 * Rs ((b * 6 + c) / 6) - 2 * (-J (Fl (b * 6 + c)) * (Fd (b * 6 + c) * m ((b * 6 + c) / 6))))
    have m2 (c : ℕ) : (b*6+c)%2 = c%2 := by omega
    clear_value J
    simp +contextual only [Fl, Fd, dv, m2, Nat.mul_add_mod_self_right]
    --> ⊢ … = ∑ x ∈ range 6, (J (Lk b (x % 6 / 2) (x % 2)) ^ 2 * Rs b - 2 * (-J (Lk b (x % 6 / 2) (x % 2)) * ((2 * ↑(x % 2) - 1) * Ds b ^ 2 * m b)))
    simp [sum_range_succ, Fin.sum_univ_three]; ring
  rw [sum_add_distrib, e3, sum_sub_distrib, ← mul_sum]; /-> ⊢ ∑ x ∈ range (dB * 6), J (Fl x) ^ 2 * Rs (x / 6) - 2 * ∑ i ∈ range (dB * 6), -J (Fl i) * (Fd i * m (i / 6)) + ∑ x ∈ range dB, Wb x * Ds x ^ 3 * m x ^ 2 ≤ … -/ linarith
def ell (j : ℕ) := lc dq (Uq j) Φ
lemma elln (j) : Ni (ell j) := Ni.lc Φn _ _
lemma Ga.cube (G : Ga) (F : Facts) {b} (h : b < dB) : (Qb b).I G.f = P3 fun k => Bi (G.a k) (G.c k) (Co k (Il k (Iv k b))) (Co k (Il k (Iv k b)) + Numerics.un * (Iz k (Iv k b) + 1 : ℕ)) := by
  simp only [P3, (F.ivs b h 0 (by simp)).1, (F.ivs b h 1 (by simp)).1, (F.ivs b h 2 (by simp)).1]
  --> ⊢ (Qb b).I G.f = Bi (G.a 0) (G.c 0) (Co 0 (Il 0 (Iv 0 b))) (Co 0 (Il 0 (Iv 0 b)) + Numerics.un * ↑(Sz b + 1)) * Bi (G.a 1) (G.c 1) (Co 1 (Il 1 (Iv 1 b))) (Co 1 (Il 1 (Iv 1 b)) + Numerics.un * ↑(Sz b + 1)) * Bi (G.a 2) (G.c 2) (Co 2 (Il 2 (Iv 2 b))) (Co 2 (Il 2 (Iv 2 b)) + Numerics.un * ↑(Sz b + 1))
  exact G.fbox (l := Lo b) (h := fun k => Lo b k + Ds b) fun k => by linarith [Ds0 b]
lemma Cube.lc1 (Q : Cube) {f : ℕ → E3 → ℝ} (h : ∀ i, Ni (f i)) (n c) : Q.I (lc n c f) = ∑ i ∈ range n, c i * Q.I (f i) :=
  (HI.sum (range n) fun i _ => (Q.H _ (h i).bd.c).cm (c i)).e
lemma Cube.lc2 (Q : Cube) {f : ℕ → E3 → ℝ} (h : ∀ i, Ni (f i)) (n c d) : Q.I (fun x => lc n c f x * lc n d f x) = bf n (fun i j => Q.I fun x => f i x * f j x) c d :=
  (HI.s2 n fun i j => (Q.H _ ((h i).mul (h j)).bd.c).cm (c i * d j)).eq (fun x => by rw [lc, lc, sum_mul_sum]; exact S2_cg (by intros; ring)) (S2_cg (by intros; /-> a✝¹ : p✝ < n;  a✝ : q✝ < n  ⊢ c p✝ * (fun i j => Q.I fun x => f i x * f j x) p✝ q✝ * d q✝ = c p✝ * d q✝ * Q.I fun x => f p✝ x * f q✝ x -/ ring))
def GF (f g : E3 → ℝ) := ∑ b ∈ range dB, Bw b * (Qb b).I (fun x => f x * g x) + 1/Uo * ip f g
lemma GF_lc {f : ℕ → E3 → ℝ} (h : ∀ i, Ni (f i)) (n c d) : GF (lc n c f) (lc n d f) = bf n (fun i j => GF (f i) (f j)) c d := by
  simp only [GF, bf_add, bf_sum, bf_cm, Cube.lc2 _ h, ip_ll h h]
lemma UGU_eq (F : Facts) (i j) : GF (ell i) (ell j) = UGU i j := by
  have a u : GF (Φ (pa u)) (Φ (pb u)) = BG u := by
    simp only [GF, BG, MS_eq, mul_sum]; congr 1; refine sum_congr rfl fun b h => ?_
    --> b : ℕ;  h : b ∈ range dB
    --> ⊢ (Bw b * (Qb b).I fun x => Φ (pa u) x * Φ (pb u) x) = KK u * (Bw b * (B2 0 (UX u 0) (Iv 0 b) * B2 1 (UX u 1) (Iv 1 b) * B2 2 (UX u 2) (Iv 2 b)))
    simp only [Φ, Ga.fmul]; rw [Cube.I, integral_const_mul, ← Cube.I, Ga.cube _ F (mem_range.1 h), mul_left_comm]
    --> ⊢ (GA (pa u)).kk (GA (pb u)) * (Bw b * P3 fun k => Bi (((GA (pa u)).mul (GA (pb u))).a k) (((GA (pa u)).mul (GA (pb u))).c k) (Co k (Il k (Iv k b))) (Co k (Il k (Iv k b)) + un * ↑(Iz k (Iv k b) + 1))) = …
    simp only [B2, PA_eq, PC_eq]; rfl
  have e i j : GF (Φ i) (Φ j) = BG (tix i j) := by
    rw [← a]; /-> ⊢ GF (Φ i) (Φ j) = GF (Φ (pa (tix i j))) (Φ (pb (tix i j))) -/ exact (tix_eq (fun i j => GF (Φ i) (Φ j)) (fun a b => by simp only [GF, ip_comm (Φ a), mul_comm (Φ a _)]) _ _).symm
  simp only [ell, GF_lc Φn, e, bf_sand]; /-> ⊢ ∑ i_1 ∈ range dq, Uq i i_1 * ∑ j_1 ∈ range dq, BG (tix i_1 j_1) * Uq j j_1 = UGU i j -/ rfl
lemma outside (F : Facts) {x} (h : x ∉ cbox (Qb dB).l (Qb dB).h) : Uo ≤ k1 + Hp x - Wp x := by
  obtain ⟨k, h⟩ := not_forall.1 (mt mem_box.2 h)
  --> k : Fin 3;  h : ¬((Qb dB).l k < x k ∧ x k ≤ (Qb dB).h k)
  have A : 0 ≤ Hp x := sum_nonneg fun a m => div_nonneg (F.tailW a (mem_range.1 m)).1.le (add_nonneg (r2_nn _ _) tiny0.le)
  have B : ∑ a ∈ range 6, fNt a 10000 ≤ -Wp x := by
    rw [Wp_eq, ← sum_neg_distrib]; refine sum_le_sum fun a m => ?_
    --> a : ℕ;  m : a ∈ range 6  ⊢ fNt a 10000 ≤ -gs dW (WAc a) We (r2 x (NP a))
    rw [← gs_neg]; refine gtl_le _ _ (fun m => (We0 m).le) (le_trans ?_ (single_le_sum (f := fun k => (x k - NP a k)^2) (fun _ _ => sq_nonneg _) (mem_univ k)))
    --> ⊢ 10000 ≤ (x k - NP a k) ^ 2
    obtain ⟨p, q⟩ := (F.big k k.2).2.2 a (mem_range.1 m)
    --> p : Lo dB ↑k + 100 < Rn a ↑k;  q : Rn a ↑k + 100 < Lo dB ↑k + Ds dB
    simp only [Qb, Cube.h, pt, NP, not_and_or, not_lt, not_le] at h ⊢
    --> h : x k ≤ Lo dB ↑k ∨ Lo dB ↑k + Ds dB < x k  ⊢ 10000 ≤ (x k - Rn a ↑k) ^ 2
    rcases h with h | h <;> nlinarith
  linarith [F.outer.2.2]
lemma stage1 (F : Facts) {f} (s : Sm ax f) : ∫ x, (Wp x - Hp x - k1) * f x^2 ≤ t1c * Tk f + ∑ j ∈ range dK, Kw j * ip (ell j) f^2 := by
  obtain ⟨t0, U0, -⟩ := F.outer
  --> t0 : 0 < t1c;  U0 : 0 < Uo
  have cf := s.n.bd.c
  --> cf : Continuous f
  obtain ⟨m, hm⟩ : ∃ m : ℕ → ℝ, ∀ b, (Qb b).I f = (Qb b).s^3 * m b := ⟨fun b => (Qb b).I f / (Qb b).s^3, fun b => by have := (Qb b).p; /-> b : ℕ;  this : 0 < (Qb b).s  ⊢ (Qb b).I f = (Qb b).s ^ 3 * (fun b => (Qb b).I f / (Qb b).s ^ 3) b -/ field_simp⟩
  obtain ⟨J, J0, hJ⟩ := fv F m
  --> J : ℕ → ℝ;  J0 : J 0 = 0
  --> hJ : ∑ b ∈ range dB, (∑ k, (2 * (J (Lk b (↑k) 1) - J (Lk b (↑k) 0)) * Ds b ^ 2 * m b + Rs b * (J (Lk b (↑k) 0) ^ 2 + J (Lk b (↑k) 1) ^ 2)) + Wb b * Ds b ^ 3 * m b ^ 2) ≤ ∑ j ∈ range dK, (∑ b ∈ range dB, BL b j * m b) ^ 2
  let c j := ∑ b ∈ range dB, BL b j * m b
  let l := lc dK c ell
  have ln : Ni l := Ni.lc elln _ _
  let V x := Wp x - Hp x - k1
  have bV : Bd V := by convert (Wpn.bd.add ((Bd.const (-1)).mul Hp_bd)).add (Bd.const (-k1)) using 2; simp only [V]; /-> x✝ : E3  ⊢ Wp x✝ - Hp x✝ - k1 = Wp x✝ + -1 * Hp x✝ + -k1 -/ ring
  have cV := bV.c; have cl := ln.bd.c; have cd k := (s.p k).bd.c
  --> cV : Continuous V;  cl : Continuous l;  cd : ∀ (k : Fin 3), Continuous (Dv (ax k) f)
  let g x := t1c/2 * ∑ k, Dv (ax k) f x^2 - V x * f x^2 + 2 * (l x * f x) + 1/Uo * (l x * l x)
  have cg : Continuous g := by fun_prop
  have G : HI volume g _ := ((((HI.sum univ fun k _ => (s.p k).sq.h).cm (t1c/2)).sub (bV.ni s.n.sq).h).add ((ln.p s.n).cm 2)).add ((ln.p ln).cm (1/Uo))
  --> G : HI volume g (((t1c / 2 * ∑ i, ∫ (x : E3), Dv (ax i) f x ^ 2) - ∫ (x : E3), V x * f x ^ 2) + 2 * ip l f + 1 / Uo * ip l l)
  have A : (Qb dB).I g ≤ _ := (hB' _ _ cg).le G fun x => by
    --> x : E3  ⊢ (cbox (Qb dB).l (Qb dB).h).indicator g x ≤ g x
    by_cases h : x ∈ cbox (Qb dB).l (Qb dB).h
    --> h : x ∈ cbox (Qb dB).l (Qb dB).h
    · rw [Set.indicator_of_mem h]
    --> h : x ∉ cbox (Qb dB).l (Qb dB).h
    rw [Set.indicator_of_notMem h]
    --> ⊢ 0 ≤ g x
    have a : 0 ≤ t1c/2 * ∑ k, Dv (ax k) f x^2 := by positivity
    simp only [g, V]; /-> ⊢ 0 ≤ t1c / 2 * ∑ k, Dv (ax k) f x ^ 2 - (Wp x - Hp x - k1) * f x ^ 2 + 2 * (l x * f x) + 1 / Uo * (l x * l x) -/ linear_combination a + mul_le_mul_of_nonneg_right (outside F h) (sq_nonneg (f x)) + two_mul_le_add_mul_sq (a := f x) (b := -l x) U0
  --> A : (Qb dB).I g ≤ ((t1c / 2 * ∑ i, ∫ (x : E3), Dv (ax i) f x ^ 2) - ∫ (x : E3), V x * f x ^ 2) + 2 * ip l f + 1 / Uo * ip l l
  have B := sum_le_sum fun b (h : b ∈ range dB) => show
      2 * ∑ k : Fin 3, (J (Lk b k 1) * (Qb b).Face f k ((Qb b).l k + (Qb b).s) - J (Lk b k 0) * (Qb b).Face f k ((Qb b).l k))
      - (∑ k : Fin 3, (2*(J (Lk b k 1) - J (Lk b k 0))*Ds b^2*m b + Rs b*(J (Lk b k 0)^2+J (Lk b k 1)^2)) + Wb b*Ds b^3*m b^2)
      + 2 * (m b * (Qb b).I l) - Bw b * (Qb b).I (fun x => l x * l x) + Bv b * (Qb b).I l^2 ≤ (Qb b).I g by
    obtain ⟨u0, th0, th1, w, bu, h1, h2⟩ := F.cells b (mem_range.1 h)
    --> u0 : 0 < Up b;  th0 : 0 < Th b;  th1 : Th b < 1;  w : Wb b ≤ Be b
    --> bu : Be b + Up b ≤ t1c / 2 * (8 * Th b / Ds b ^ 2)
    --> h1 : ∀ i < 4, ∀ j < 4, ∀ k < 4, Wsub b i j k < Be b
    --> h2 : (Be b - Wb b) * ∑ i ∈ range 4, ∑ j ∈ range 4, ∑ k ∈ range 4, 1 / (Be b - Wsub b i j k) ≤ 64
    have E : (Qb b).I g = _ := (((((HI.sum univ fun k _ => (Qb b).H fun x => Dv (ax k) f x^2).cm (t1c/2)).sub ((Qb b).H fun x => V x * f x^2)).add (((Qb b).H fun x => l x * f x).cm 2)).add (((Qb b).H fun x => l x * l x).cm (1/Uo))).e
    --> E : (Qb b).I g = (((t1c / 2 * ∑ i, (Qb b).I fun x => Dv (ax i) f x ^ 2) - (Qb b).I fun x => V x * f x ^ 2) + 2 * (Qb b).I fun x => l x * f x) + 1 / Uo * (Qb b).I fun x => l x * l x
    have S3 (g : ℕ → ℕ → ℕ → ℝ) : ∑ j : Fin 3 → Fin 4, g (j 0) (j 1) (j 2) = ∑ i ∈ range 4, ∑ j ∈ range 4, ∑ k ∈ range 4, g i j k := by
      simp only [sum_range, ← Fintype.sum_prod_type']
      --> ⊢ ∑ j, g ↑(j 0) ↑(j 1) ↑(j 2) = ∑ x, g ↑x.1 ↑x.2.1 ↑x.2.2
      exact Fintype.sum_bijective (fun j => (j 0, j 1, j 2)) (by decide +kernel) _ _ fun _ => rfl
    have P := (Qb b).pot cf cV cl (hm b) u0 w (fun j => Wsub b (j 0) (j 1) (j 2)) (fun j => h1 _ (j 0).2 _ (j 1).2 _ (j 2).2) (by rwa [S3 fun i j k => 1/(Be b - Wsub b i j k)]) fun j x H => by
      --> j : Fin 3 → Fin 4;  x : E3
      --> H : ∀ (k : Fin 3), (Qb b).l k + ↑↑(j k) * ((Qb b).s / 4) ≤ x k ∧ x k ≤ (Qb b).l k + ↑↑(j k) * ((Qb b).s / 4) + (Qb b).s / 4
      --> ⊢ V x ≤ Wsub b ↑(j 0) ↑(j 1) ↑(j 2)
      simp only [V, Wp_eq, Hp, ← sum_sub_distrib]
      --> ⊢ ∑ x_1 ∈ range 6, (gs dW (WAc x_1) We (r2 x (NP x_1)) - He1 x_1 / (r2 x (NP x_1) + tiny)) - k1 ≤ Wsub b ↑(j 0) ↑(j 1) ↑(j 2)
      exact sub_le_sub_right (sum_le_sum fun a m => sup1 F (mem_range.1 m) _ x _ H) _
    --> P : (((Qb b).I fun x => V x * f x ^ 2) - 2 * (Qb b).I fun x => l x * f x) ≤ (Be b + Up b) * (((Qb b).I fun x => f x ^ 2) - (Qb b).s ^ 3 * m b ^ 2) + Wb b * (Qb b).s ^ 3 * m b ^ 2 - 2 * m b * (Qb b).I l + (((Qb b).I fun x => l x ^ 2) - (Qb b).I l ^ 2 / (Qb b).s ^ 3) / Up b
    have X (k : Fin 3) : 2 * (J (Lk b k 1) * (Qb b).Face f k ((Qb b).l k + (Qb b).s) - J (Lk b k 0) * (Qb b).Face f k ((Qb b).l k)) - (2*(J (Lk b k 1) - J (Lk b k 0))*Ds b^2*m b + Rs b*(J (Lk b k 0)^2+J (Lk b k 1)^2)) + t1c/2*(8*Th b/Ds b^2) * (Qb b).Wk f k ≤ t1c/2 * (Qb b).I fun x => Dv (ax k) f x^2 := by
      refine le_of_eq_of_le ?_ (mul_le_mul_of_nonneg_left ((Qb b).flux s (hm b) th0.le th1 k (2*J (Lk b k 0)/t1c) (2*J (Lk b k 1)/t1c)) (by positivity))
      --> ⊢ … = t1c / 2 * (2 * (2 * J (Lk b (↑k) 1) / t1c * (Qb b).Face f k ((Qb b).l k + (Qb b).s) - 2 * J (Lk b (↑k) 0) / t1c * (Qb b).Face f k ((Qb b).l k)) - 2 * (2 * J (Lk b (↑k) 1) / t1c - 2 * J (Lk b (↑k) 0) / t1c) * (Qb b).s ^ 2 * m b - (Qb b).s ^ 3 * (1 + 2 / 3 * (Th b / (1 - Th b))) * ((2 * J (Lk b (↑k) 0) / t1c) ^ 2 + (2 * J (Lk b (↑k) 1) / t1c) ^ 2) / 2 + 8 * Th b / (Qb b).s ^ 2 * (Qb b).Wk f k)
      have := Ds0 b
      --> this : 0 < Ds b
      rw [Rs, show (Qb b).s = Ds b from rfl]; generalize Th b/(1-Th b) = κ; field_simp; /-> κ : ℝ  ⊢ (long) -/ ring
    have v0 := ((Qb b).Isq fun x => f x - m b).trans_eq (((((Qb b).H fun x => f x^2).sub (((Qb b).H f).cm (2*m b))).add ((Qb b).H fun _ => m b^2)).eq (fun _ => by ring) rfl)
    --> v0 : 0 ≤ ((Qb b).I fun x => f x ^ 2) - 2 * m b * (Qb b).I f + (Qb b).I fun x => m b ^ 2
    rw [Cube.Ic, hm] at v0
    --> v0 : 0 ≤ ((Qb b).I fun x => f x ^ 2) - 2 * m b * ((Qb b).s ^ 3 * m b) + (Qb b).s ^ 3 * m b ^ 2
    have Y := mul_le_mul bu ((Qb b).poin s (hm b)) (by linarith only [v0]) (by positivity)
    --> Y : (Be b + Up b) * (((Qb b).I fun x => f x ^ 2) - (Qb b).s ^ 3 * m b ^ 2) ≤ t1c / 2 * (8 * Th b / Ds b ^ 2) * ∑ k, (Qb b).Wk f k
    have X0 := X 0; have X1 := X 1; have X2 := X 2
    --> X0 : 2 * (J (Lk b (↑0) 1) * (Qb b).Face f 0 ((Qb b).l 0 + (Qb b).s) - J (Lk b (↑0) 0) * (Qb b).Face f 0 ((Qb b).l 0)) - (2 * (J (Lk b (↑0) 1) - J (Lk b (↑0) 0)) * Ds b ^ 2 * m b + Rs b * (J (Lk b (↑0) 0) ^ 2 + J (Lk b (↑0) 1) ^ 2)) + t1c / 2 * (8 * Th b / Ds b ^ 2) * (Qb b).Wk f 0 ≤ t1c / 2 * (Qb b).I fun x => Dv (ax 0) f x ^ 2
    --> X1 : 2 * (J (Lk b (↑1) 1) * (Qb b).Face f 1 ((Qb b).l 1 + (Qb b).s) - J (Lk b (↑1) 0) * (Qb b).Face f 1 ((Qb b).l 1)) - (2 * (J (Lk b (↑1) 1) - J (Lk b (↑1) 0)) * Ds b ^ 2 * m b + Rs b * (J (Lk b (↑1) 0) ^ 2 + J (Lk b (↑1) 1) ^ 2)) + t1c / 2 * (8 * Th b / Ds b ^ 2) * (Qb b).Wk f 1 ≤ t1c / 2 * (Qb b).I fun x => Dv (ax 1) f x ^ 2
    --> X2 : 2 * (J (Lk b (↑2) 1) * (Qb b).Face f 2 ((Qb b).l 2 + (Qb b).s) - J (Lk b (↑2) 0) * (Qb b).Face f 2 ((Qb b).l 2)) - (2 * (J (Lk b (↑2) 1) - J (Lk b (↑2) 0)) * Ds b ^ 2 * m b + Rs b * (J (Lk b (↑2) 0) ^ 2 + J (Lk b (↑2) 1) ^ 2)) + t1c / 2 * (8 * Th b / Ds b ^ 2) * (Qb b).Wk f 2 ≤ t1c / 2 * (Qb b).I fun x => Dv (ax 2) f x ^ 2
    rw [E]; simp only [Fin.sum_univ_three, Bw, Bv, ← pow_two, show (Qb b).s = Ds b from rfl] at Y P X0 X1 X2 ⊢
    --> Y : (Be b + Up b) * (((Qb b).I fun x => f x ^ 2) - Ds b ^ 3 * m b ^ 2) ≤ t1c / 2 * (8 * Th b / Ds b ^ 2) * ((Qb b).Wk f 0 + (Qb b).Wk f 1 + (Qb b).Wk f 2)
    --> P : … ≤ (Be b + Up b) * (((Qb b).I fun x => f x ^ 2) - Ds b ^ 3 * m b ^ 2) + Wb b * Ds b ^ 3 * m b ^ 2 - 2 * m b * (Qb b).I l + (((Qb b).I fun x => l x ^ 2) - (Qb b).I l ^ 2 / Ds b ^ 3) / Up b
    --> X0 : 2 * (J (Lk b (↑0) 1) * (Qb b).Face f 0 ((Qb b).l 0 + Ds b) - …) - … + … ≤ …
    --> X1 : 2 * (J (Lk b (↑1) 1) * (Qb b).Face f 1 ((Qb b).l 1 + Ds b) - …) - … + … ≤ …
    --> X2 : 2 * (J (Lk b (↑2) 1) * (Qb b).Face f 2 ((Qb b).l 2 + Ds b) - …) - … + … ≤ …  ⊢ (long)
    linear_combination Y + P + X0 + X1 + X2
  --> B : ∑ i ∈ range dB, ((2 * ∑ k, (J (Lk i (↑k) 1) * (Qb i).Face f k ((Qb i).l k + (Qb i).s) - J (Lk i (↑k) 0) * (Qb i).Face f k ((Qb i).l k)) - (∑ k, (2 * (J (Lk i (↑k) 1) - J (Lk i (↑k) 0)) * Ds i ^ 2 * m i + Rs i * (J (Lk i (↑k) 0) ^ 2 + J (Lk i (↑k) 1) ^ 2)) + Wb i * Ds i ^ 3 * m i ^ 2) + 2 * (m i * (Qb i).I l) - Bw i * (Qb i).I fun x => l x * l x) + Bv i * (Qb i).I l ^ 2) ≤ ∑ i ∈ range dB, (Qb i).I g
  rw [tile F cg, sum_add_distrib, sum_sub_distrib, sum_add_distrib, sum_sub_distrib, ← mul_sum, ← mul_sum, sum_comm] at B
  simp only [faces F cf J J0, sum_const_zero] at B
  --> B : (2 * 0 - ∑ x ∈ range dB, (∑ k, (2 * (J (Lk x (↑k) 1) - J (Lk x (↑k) 0)) * Ds x ^ 2 * m x + Rs x * (J (Lk x (↑k) 0) ^ 2 + J (Lk x (↑k) 1) ^ 2)) + Wb x * Ds x ^ 3 * m x ^ 2) + 2 * ∑ i ∈ range dB, m i * (Qb i).I l - ∑ x ∈ range dB, Bw x * (Qb x).I fun x => l x * l x) + ∑ x ∈ range dB, Bv x * (Qb x).I l ^ 2 ≤ (Qb dB).I g
  have eL b (h : b ∈ range dB) : (Qb b).I l = ∑ j ∈ range dK, BL b j * c j := by
    rw [Cube.lc1 _ elln]; refine sum_congr rfl fun j _ => ?_
    --> j : ℕ;  x✝ : j ∈ range dK  ⊢ c j * (Qb b).I (ell j) = BL b j * c j
    rw [mul_comm, ell, Cube.lc1 _ Φn]; simp only [Φ, Ga.cube _ F (mem_range.1 h)]; /-> ⊢ (∑ x ∈ range dq, Uq j x * P3 fun k => Bi ((GA x).a k) ((GA x).c k) (Co k (Il k (Iv k b))) (Co k (Il k (Iv k b)) + un * ↑(Iz k (Iv k b) + 1))) * c j = BL b j * c j -/ rfl
  have e1 : ∑ b ∈ range dB, m b * (Qb b).I l = ∑ j ∈ range dK, c j^2 := by
    rw [sum_congr rfl fun b h => by rw [eL b h, mul_sum], sum_comm]
    --> ⊢ ∑ y ∈ range dK, ∑ x ∈ range dB, m x * (BL x y * c y) = ∑ j ∈ range dK, c j ^ 2
    refine sum_congr rfl fun j _ => ?_
    --> j : ℕ;  x✝ : j ∈ range dK  ⊢ ∑ x ∈ range dB, m x * (BL x j * c j) = c j ^ 2
    simp only [← mul_assoc, ← sum_mul]; simp only [mul_comm (m _), pow_two]; /-> ⊢ (∑ x ∈ range dB, BL x j * m x) * c j = c j * c j -/ rfl
  have e2 : ∑ b ∈ range dB, Bv b * (Qb b).I l^2 = ∑ b ∈ range dB, Bv b * (∑ j ∈ range dK, BL b j * c j)^2 := sum_congr rfl fun b h => by rw [eL b h]
  have e3 : GF l l = bf dK UGU c c := by simp only [l, GF_lc elln, UGU_eq F]
  have P : 0 ≤ bf dK _ c c := F.fluct.2 c
  --> P : 0 ≤ bf dK (fun i j => (1 - 1 / Kw i) * Dl i j - UGU i j + ∑ b ∈ range dB, Bv b * (BL b i * BL b j)) c c
  rw [bf_add, bf_sub, bf_dg, bf_sum] at P; simp only [bf_cm, bf_r1] at P
  --> P : 0 ≤ ∑ i ∈ range dK, (1 - 1 / Kw i) * c i ^ 2 - bf dK UGU c c + ∑ x ∈ range dB, Bv x * (∑ i ∈ range dK, BL x i * c i) ^ 2
  have e4 : ip l f = _ := ip_lc elln s.n _ _
  --> e4 : ip l f = ∑ i ∈ range dK, c i * ip (ell i) f
  have C := sum_le_sum fun j (h : j ∈ range dK) => show 2*(c j * ip (ell j) f) + (1-1/Kw j)*c j^2 ≤ c j^2 + Kw j * ip (ell j) f^2 by
    linear_combination two_mul_le_add_mul_sq (a := ip (ell j) f) (b := c j) (F.fluct.1 j (mem_range.1 h))
  --> C : ∑ i ∈ range dK, (2 * (c i * ip (ell i) f) + (1 - 1 / Kw i) * c i ^ 2) ≤ ∑ i ∈ range dK, (c i ^ 2 + Kw i * ip (ell i) f ^ 2)
  rw [sum_add_distrib, sum_add_distrib, ← mul_sum] at C
  --> C : 2 * ∑ i ∈ range dK, c i * ip (ell i) f + ∑ x ∈ range dK, (1 - 1 / Kw x) * c x ^ 2 ≤ ∑ x ∈ range dK, c x ^ 2 + ∑ x ∈ range dK, Kw x * ip (ell x) f ^ 2
  change _ ≤ ∑ j ∈ range dK, c j^2 at hJ
  --> hJ : … ≤ ∑ j ∈ range dK, c j ^ 2
  change ∫ x, V x * f x^2 ≤ _
  --> ⊢ ∫ (x : E3), V x * f x ^ 2 ≤ t1c * Tk f + ∑ j ∈ range dK, Kw j * ip (ell j) f ^ 2
  unfold GF at e3; unfold Tk; /-> e3 : (∑ b ∈ range dB, Bw b * (Qb b).I fun x => l x * l x) + 1 / Uo * ip l l = bf dK UGU c c  ⊢ ∫ (x : E3), V x * f x ^ 2 ≤ t1c * ((∑ k, ∫ (x : E3), Dv (ax k) f x ^ 2) / 2) + … -/ linarith
end Glue2
section Glue3
open Numerics

lemma sum_from (z N : ℕ) (f : ℕ → ℝ) (h : ∀ i < z, f i = 0) : ∑ j ∈ range (N-z), f (z+j) = ∑ i ∈ range N, f i := by
  rw [← sum_Ico_eq_sum_range]; exact sum_subset (fun i => by simp) fun i a b => h i (by simp at a b; omega)
def cc (w u : ℕ) := CC (pa w) (pa u) * CC (pb w) (pb u) + CC (pb w) (pa u) * CC (pa w) (pb u)
lemma halfT (F : Facts) (A Y : ℕ → ℝ) (N) {r s} (hr : r < dM) (hs : s < dM) (hY : ∀ c < N, Y c = ∑ j ∈ range (c+1-St s), A (tri c+(St s+j)) * CC s (St s+j)) :
    ∑ j ∈ range (N - max (St r) (St s)), CC r (max (St r) (St s)+j) * Y (max (St r) (St s)+j) = ∑ v ∈ range (tri N), A v * (CC r (pa v) * CC s (pb v)) := by
  have z := F.trap
  --> z : ∀ p < dM, ∀ i < St p, CC p i = 0
  rw [sum_tri, ← sum_from (max (St r) (St s)) N]
  --> ⊢ … = ∑ j ∈ range (N - max (St r) (St s)), ∑ b ∈ range (max (St r) (St s) + j + 1), A (tri (max (St r) (St s) + j) + b) * (CC r (pa (tri (max (St r) (St s) + j) + b)) * CC s (pb (tri (max (St r) (St s) + j) + b)))
  · refine sum_congr rfl fun j h => ?_
    --> j : ℕ;  h : j ∈ range (N - max (St r) (St s))
    --> ⊢ CC r (max (St r) (St s) + j) * Y (max (St r) (St s) + j) = ∑ b ∈ range (max (St r) (St s) + j + 1), A (tri (max (St r) (St s) + j) + b) * (CC r (pa (tri (max (St r) (St s) + j) + b)) * CC s (pb (tri (max (St r) (St s) + j) + b)))
    rw [hY _ (by have := mem_range.1 h; omega), sum_from _ _ (fun d => A (tri _ + d) * CC s d) (fun i h => by simp [z s hs i h]), mul_sum]
    --> ⊢ ∑ i ∈ range (max (St r) (St s) + j + 1), CC r (max (St r) (St s) + j) * (A (tri (max (St r) (St s) + j) + i) * CC s i) = …
    exact sum_congr rfl fun d h => by rw [pa_tri (mem_range_succ_iff.1 h), pb_tri (mem_range_succ_iff.1 h)]; /-> d : ℕ;  h : d ∈ range (max (St r) (St s) + j + 1)  ⊢ CC r (max (St r) (St s) + j) * (A (tri (max (St r) (St s) + j) + d) * CC s d) = A (tri (max (St r) (St s) + j) + d) * (CC r (max (St r) (St s) + j) * CC s d) -/ ring
  --> ⊢ ∀ i < max (St r) (St s), ∑ b ∈ range (i + 1), A (tri i + b) * (CC r (pa (tri i + b)) * CC s (pb (tri i + b))) = 0
  · refine fun c h => sum_eq_zero fun d k => ?_
    --> c : ℕ;  h : c < max (St r) (St s);  d : ℕ;  k : d ∈ range (c + 1)
    --> ⊢ A (tri c + d) * (CC r (pa (tri c + d)) * CC s (pb (tri c + d))) = 0
    have k := mem_range_succ_iff.1 k
    --> k : d ≤ c
    rw [pa_tri k, pb_tri k]; rcases lt_max_iff.1 h with h | h
    --> h : c < St r  ⊢ A (tri c + d) * (CC r c * CC s d) = 0
    · simp [z r hr c h]
    --> h : c < St s  ⊢ A (tri c + d) * (CC r c * CC s d) = 0
    · simp [z s hs d (by omega)]
lemma pb_lt {t n} (h : t < tri n) : pb t < n := by have := pa_lt h; have := pa_sp t; have := tri_s (pa t); unfold pb; /-> this✝¹ : pa t < n;  this✝ : tri (pa t) ≤ t ∧ t < tri (pa t + 1);  this : tri (pa t + 1) = tri (pa t) + (pa t + 1)  ⊢ t - tri (pa t) < n -/ omega
lemma tix_lt {a b n} (h : a < n) (k : b < n) : tix a b < tri n := by
  have := @tri_mono (a+1) n h; have := @tri_mono (b+1) n k; have := tri_s a; have := tri_s b; unfold tix; split_ifs <;> omega
lemma H2_eq (F : Facts) {w v} (hw : w < tri dM) (hv : v < tri dM) : H2 w v = ∑ t ∈ range (tri (tri dn)), IT0 t * cc w (pb t) * cc v (pa t) := by
  have n1 u {r s} (hr : r < dM) (hs : s < dM) : N1 u r s = _ := halfT F (fun x => IT (if x ≤ u then tri u + x + 1 else 0)) (Y1 u s) (pa u+1) hr hs fun c h => if_pos h
  --> n1 : ∀ (u : ℕ) {r s : ℕ}, r < dM → s < dM → N1 u r s = ∑ v ∈ range (tri (pa u + 1)), IT (if v ≤ u then tri u + v + 1 else 0) * (CC r (pa v) * CC s (pb v))
  have n2 {r s} (hr : r < dM) (hs : s < dM) : N2 w r s = _ := halfT F (H1 w) (Y2 w s) dn hr hs fun c h => rfl
  --> n2 : ∀ {r s : ℕ}, r < dM → s < dM → N2 w r s = ∑ v ∈ range (tri dn), H1 w v * (CC r (pa v) * CC s (pb v))
  rw [H2, n2 (pa_lt hv) (pb_lt hv), n2 (pb_lt hv) (pa_lt hv), ← sum_add_distrib, sum_tri (tri dn)]
  --> ⊢ ∑ x ∈ range (tri dn), (H1 w x * (CC (pa v) (pa x) * CC (pb v) (pb x)) + H1 w x * (CC (pb v) (pa x) * CC (pa v) (pb x))) = ∑ a ∈ range (tri dn), ∑ b ∈ range (a + 1), IT0 (tri a + b) * cc w (pb (tri a + b)) * cc v (pa (tri a + b))
  refine sum_congr rfl fun u _ => ?_
  --> u : ℕ;  x✝ : u ∈ range (tri dn)
  --> ⊢ H1 w u * (CC (pa v) (pa u) * CC (pb v) (pb u)) + H1 w u * (CC (pb v) (pa u) * CC (pa v) (pb u)) = ∑ b ∈ range (u + 1), IT0 (tri u + b) * cc w (pb (tri u + b)) * cc v (pa (tri u + b))
  rw [← mul_add, H1, n1 u (pa_lt hw) (pb_lt hw), n1 u (pb_lt hw) (pa_lt hw), ← sum_add_distrib, sum_mul, ← sum_subset (range_mono (show u+1 ≤ _ from (pa_sp u).2))]
  --> ⊢ ∑ x ∈ range (u + 1), (IT (if x ≤ u then tri u + x + 1 else 0) * (CC (pa w) (pa x) * CC (pb w) (pb x)) + IT (if x ≤ u then tri u + x + 1 else 0) * (CC (pb w) (pa x) * CC (pa w) (pb x))) * (CC (pa v) (pa u) * CC (pb v) (pb u) + CC (pb v) (pa u) * CC (pa v) (pb u)) = …
  · refine sum_congr rfl fun x h => ?_
    --> x : ℕ;  h : x ∈ range (u + 1)  ⊢ … = IT0 (tri u + x) * cc w (pb (tri u + x)) * cc v (pa (tri u + x))
    have h := mem_range_succ_iff.1 h
    --> h : x ≤ u
    simp only [if_pos h, IT, Nat.add_one_ne_zero, if_false, Nat.add_sub_cancel, pa_tri h, pb_tri h, cc]; /-> ⊢ (IT0 (tri u + x) * … + IT0 (tri u + x) * …) * … = IT0 (tri u + x) * (CC (pa w) (pa x) * CC (pb w) (pb x) + CC (pb w) (pa x) * CC (pa w) (pb x)) * (CC (pa v) (pa u) * CC (pb v) (pb u) + CC (pb v) (pa u) * CC (pa v) (pb u)) -/ ring
  --> ⊢ ∀ x ∈ range (tri (pa u + 1)), x ∉ range (u + 1) → (IT (if x ≤ u then tri u + x + 1 else 0) * (CC (pa w) (pa x) * CC (pb w) (pb x)) + IT (if x ≤ u then tri u + x + 1 else 0) * (CC (pb w) (pa x) * CC (pa w) (pb x))) * (CC (pa v) (pa u) * CC (pb v) (pb u) + CC (pb v) (pa u) * CC (pa v) (pb u)) = 0
  · intro x _ h; /-> x : ℕ;  a✝ : x ∈ range (tri (pa u + 1));  h : x ∉ range (u + 1) -/ simp [mt mem_range_succ_iff.2 h, IT]
def po (p : ℕ) := lc dn (CC p) Φ
lemma pon (p) : Ni (po p) := Ni.lc Φn _ _
def RI (p q r s : ℕ) := eri (kr dR Rc Rb) (po p) (po q) (po r) (po s)
lemma MO_eq (F : Facts) {p q r s} (hp : p < dM) (hq : q < dM) (hr : r < dM) (hs : s < dM) : MO p q r s = RI p q r s := by
  rw [MO, H2_eq F (tix_lt hp hq) (tix_lt hr hs), H2_eq F (tix_lt hr hs) (tix_lt hp hq), ← tix_eq (fun p q => RI p q r s) (fun _ _ => eri_l ..) p q, ← tix_eq (RI _ _) (fun _ _ => eri_r ..) r s]
  --> ⊢ ∑ t ∈ range (tri (tri dn)), IT0 t * cc (tix p q) (pb t) * cc (tix r s) (pa t) + ∑ t ∈ range (tri (tri dn)), IT0 t * cc (tix r s) (pb t) * cc (tix p q) (pa t) = RI (pa (tix p q)) (pb (tix p q)) (pa (tix r s)) (pb (tix r s))
  generalize tix p q = w; generalize tix r s = v
  --> w v : ℕ
  --> ⊢ ∑ t ∈ range (tri (tri dn)), IT0 t * cc w (pb t) * cc v (pa t) + ∑ t ∈ range (tri (tri dn)), IT0 t * cc v (pb t) * cc w (pa t) = RI (pa w) (pb w) (pa v) (pb v)
  unfold RI po
  --> ⊢ … = eri (kr dR Rc Rb) (lc dn (CC (pa w)) Φ) (lc dn (CC (pb w)) Φ) (lc dn (CC (pa v)) Φ) (lc dn (CC (pb v)) Φ)
  rw [eri_lc (kr_bd _ _ Rbp) Φn, S4_tri _ (fun i j k l => eri (kr dR Rc Rb) (Φ i) (Φ j) (Φ k) (Φ l)) _ (fun _ _ _ _ => eri_l ..) (fun _ _ _ _ => eri_r ..), S2_tri, ← sum_add_distrib]
  refine sum_congr rfl fun t _ => ?_
  --> t : ℕ;  x✝ : t ∈ range (tri (tri dn))  ⊢ (long)
  have e : _ = II (pa t) (pb t) := II_eq dR Rc Rbp (pa t) (pb t)
  --> e : eri (kr dR Rc Rb) (Φ (pa (pa t))) (Φ (pb (pa t))) (Φ (pa (pb t))) (Φ (pb (pb t))) = II (pa t) (pb t)
  --> ⊢ (long)
  rw [eri_s (kr_sw _ _ _) (Φ (pa (pb t))), e]; unfold IT0 cc; ring
lemma fdot (p q : ℕ → ℕ) (n h : ℕ) : ∑ b ∈ range n, ((∑ k ∈ range h, Dot (p (b*h+k)) (q (b*h+k)) : ℕ) : ℝ) - 268435456 * (((∑ k ∈ range (n*h), Hs (p k) : ℕ) : ℝ) + ((∑ k ∈ range (n*h), Hs (q k) : ℕ) : ℝ)) + ((n*h : ℕ) : ℝ) * 144115188075855872 =
    ∑ j ∈ range (n*h*2), Vl (p (j/2)) j * Vl (q (j/2)) j := by
  have e k : ∑ c ∈ range 2, Vl (p ((k*2+c)/2)) (k*2+c) * Vl (q ((k*2+c)/2)) (k*2+c) = (Dot (p k) (q k) : ℝ) - 268435456 * ((Hs (p k) : ℝ) + Hs (q k)) + 144115188075855872 := by
    simp [sum_range_succ, Vl, Dot, Hs, show (k*2+1)/2 = k by omega]; /-> ⊢ (↑(p k % 4294967296) - 268435456) * (↑(q k % 4294967296) - 268435456) + (↑(p k / 4294967296) - 268435456) * (↑(q k / 4294967296) - 268435456) = ↑(p k % 4294967296) * ↑(q k % 4294967296) + ↑(p k / 4294967296) * ↑(q k / 4294967296) - 268435456 * (↑(p k % 4294967296) + ↑(p k / 4294967296) + (↑(q k % 4294967296) + ↑(q k / 4294967296))) + 144115188075855872 -/ ring
  rw [sum_blk (n*h)]; simp only [e, Nat.cast_sum, sum_add_distrib, sum_sub_distrib, ← mul_sum, sum_const, card_range, nsmul_eq_mul]
  --> ⊢ ∑ x ∈ range n, ∑ x_1 ∈ range h, ↑(Dot (p (x * h + x_1)) (q (x * h + x_1))) - 268435456 * (∑ x ∈ range (n * h), ↑(Hs (p x)) + ∑ x ∈ range (n * h), ↑(Hs (q x))) + ↑(n * h) * 144115188075855872 = ∑ x ∈ range (n * h), ↑(Dot (p x) (q x)) - 268435456 * (∑ x ∈ range (n * h), ↑(Hs (p x)) + ∑ x ∈ range (n * h), ↑(Hs (q x))) + ↑(n * h) * 144115188075855872
  rw [sum_blk n h fun k => (Dot (p k) (q k) : ℝ)]
lemma solve (n) (A : ℕ → ℕ → ℝ) (h : ∀ y, bf n A y y = 0 → ∀ i < n, y i = 0) (z : ℕ → ℝ) : ∃ y : ℕ → ℝ, ∀ j < n, ∑ i ∈ range n, y i * A i j = z j := by
  let L := Matrix.vecMulLinear (Matrix.of fun i j : Fin n => A i j)
  let ex (y : Fin n → ℝ) (i : ℕ) := if h : i < n then y ⟨i, h⟩ else 0
  have e y j (k : j < n) : ∑ i ∈ range n, ex y i * A i j = L y ⟨j, k⟩ := by simp [sum_range, ex, L, Matrix.vecMul, dotProduct]
  obtain ⟨y, hy⟩ := LinearMap.surjective_of_injective (f := L) ((injective_iff_map_eq_zero L).2 fun y k => funext fun i => by
    --> y : Fin n → ℝ;  k : L y = 0;  i : Fin n  ⊢ y i = 0 i
    simpa [ex] using h (ex y) (by rw [bf, sum_comm]; exact sum_eq_zero fun j m => by rw [← sum_mul, e y j (mem_range.1 m), k]; simp) i i.2) fun j => z j
  --> y : Fin n → ℝ;  hy : L y = fun j => z ↑j
  exact ⟨ex y, fun j k => by rw [e y j k, hy]⟩
lemma baz (F : Facts) {s} (hs : s < 2) (pos : ∀ y, 0 ≤ bf np (RR s) y y) (z : ℕ → ℝ) :
    ∃ y : ℕ → ℝ, bf np (fun u v => BB s (tix u v)) z z ≤ 2 * ∑ u ∈ range np, y u * z u - bf np (RR s) y y := by
  obtain ⟨en, e0, -⟩ := F.baz0
  --> en : dnb * dhb * 2 = np;  e0 : 0 < eR
  have C := F.baz1 s hs
  --> C : ∀ u < np, ∀ v < np, |RR s u v + ↑(np + 1) * eR * Dl u v - Sc 0 * qRv (s * np + u) v| ≤ eR ∧ |BB s (tix u v) + ↑np * eB * Dl u v - Sc 1 * qBv (s * np + u) v| ≤ eB ∧ qBv (s * np + u) v = qBv (s * np + v) u ∧ |YY s u v - Sc 2 * qYv (s * np + u) v - Sc 3 * qZv (s * np + u) v| ≤ Sc 3 ∧ |qRv (s * np + u) v| ≤ 268435456
  let R u v := qRv (s*np+u) v
  let B u v := qBv (s*np+u) v
  have hR y : bf np (RR s) y y + eR * ∑ i ∈ range np, y i^2 ≤ Sc 0 * bf np R y y := by
    have := bf_err (fun u a v b => (C u a v b).1) y
    --> this : bf np (fun u v => RR s u v + ↑(np + 1) * eR * Dl u v) y y ≤ bf np (fun u v => Sc 0 * qRv (s * np + u) v) y y + ↑np * eR * bf np Dl y y
    simp only [bf_add, bf_cm, bf_dl] at this; push_cast at this; /-> this : bf np (RR s) y y + (↑np + 1) * eR * ∑ i ∈ range np, y i ^ 2 ≤ Sc 0 * bf np (fun i => qRv (s * np + i)) y y + ↑np * eR * ∑ i ∈ range np, y i ^ 2 -/ linarith
  have hB := bf_err (fun u a v b => (C u a v b).2.1) z
  --> hB : bf np (fun u v => BB s (tix u v) + ↑np * eB * Dl u v) z z ≤ bf np (fun u v => Sc 1 * qBv (s * np + u) v) z z + ↑np * eB * bf np Dl z z
  simp only [bf_add, bf_cm, add_le_add_iff_right] at hB
  --> hB : bf np (fun i j => BB s (tix i j)) z z ≤ Sc 1 * bf np (fun i => qBv (s * np + i)) z z
  obtain ⟨y, hy⟩ := solve np (fun u v => Sc 0 * R u v) (fun y h i k => by
    --> y : ℕ → ℝ;  h : bf np (fun u v => Sc 0 * R u v) y y = 0;  i : ℕ;  k : i < np  ⊢ y i = 0
    rw [bf_cm] at h
    --> h : Sc 0 * bf np R y y = 0
    have := mul_le_mul_of_nonneg_left (single_le_sum (f := fun i => y i^2) (fun _ _ => sq_nonneg _) (mem_range.2 k)) e0.le
    --> this : eR * y i ^ 2 ≤ eR * ∑ x ∈ range np, y x ^ 2
    by_contra n; have : 0 < eR * y i^2 := by positivity
    --> n : ¬y i = 0  ⊢ False
    linarith [hR y, pos y]) z
  --> y : ℕ → ℝ;  hy : ∀ j < np, ∑ i ∈ range np, y i * (Sc 0 * R i j) = z j
  use y
  --> ⊢ bf np (fun u v => BB s (tix u v)) z z ≤ 2 * ∑ u ∈ range np, y u * z u - bf np (RR s) y y
  have e1 : ∑ u ∈ range np, y u * z u = Sc 0 * bf np R y y := by
    rw [← bf_cm, bf, sum_comm]; /-> ⊢ ∑ u ∈ range np, y u * z u = ∑ y_1 ∈ range np, ∑ x ∈ range np, y x * (Sc 0 * R x y_1) * y y_1 -/ exact sum_congr rfl fun j k => by rw [← sum_mul, hy j (mem_range.1 k), mul_comm]
  let T u v := bf np B (R u) (R v)
  have sy u v : T u v = T v u := (bf_tr ..).symm.trans (bf_cg (fun i a j b => (C j b i a).2.2.1) _ _)
  have e2 : Sc 1 * bf np B z z = Sc4 * bf np T y y := by
    have : bf np T y y = S2 np fun i j => bf np (fun u v => R u i * B i j * R v j) y y := by simp only [S2, ← bf_sum]; /-> ⊢ bf np T y y = bf np (fun i j => ∑ k ∈ range np, ∑ k_1 ∈ range np, R i k * B k k_1 * R j k_1) y y -/ rfl
    rw [this, bf, S2]; simp only [mul_sum]; refine S2_cg fun i a j b => ?_
    --> i : ℕ;  a : i < np;  j : ℕ;  b : j < np
    --> ⊢ Sc 1 * (z i * B i j * z j) = Sc4 * bf np (fun u v => R u i * B i j * R v j) y y
    rw [← hy i a, ← hy j b, mul_right_comm, sum_mul_sum]; simp only [bf, mul_sum, sum_mul, Sc4]; /-> ⊢ ∑ x ∈ range np, ∑ i_1 ∈ range np, Sc 1 * (y x * (Sc 0 * R x i) * (y i_1 * (Sc 0 * R i_1 j)) * B i j) = ∑ x ∈ range np, ∑ i_1 ∈ range np, Sc 0 * Sc 0 * Sc 1 * (y x * (R x i * B i j * R i_1 j) * y i_1) -/ exact S2_cg (by intros; /-> a✝¹ : p✝ < np;  a✝ : q✝ < np  ⊢ Sc 1 * (y p✝ * (Sc 0 * R p✝ i) * (y q✝ * (Sc 0 * R q✝ j)) * B i j) = Sc 0 * Sc 0 * Sc 1 * (y p✝ * (R p✝ i * B i j * R q✝ j) * y q✝) -/ ring)
  have er u (a : u < np) v (b : v < np) : |T u v - RBR s u v| ≤ 2 * (np * (Sc 3 * 268435456)) := by
    have d1 i j : RB i j = ∑ k ∈ range (dnb*dhb*2), qRv i k * qBv j k := fdot (fun k => qRp (i*(dnb*dhb)+k)) (fun k => qBp (j*(dnb*dhb)+k)) dnb dhb
    have d2 i j : YR i j = ∑ k ∈ range (dnb*dhb*2), qYv i k * qRv j k := fdot (fun k => qYp (i*(dnb*dhb)+k)) (fun k => qRp (j*(dnb*dhb)+k)) dnb dhb
    have d3 i j : ZR i j = ∑ k ∈ range (dnb*dhb*2), qZv i k * qRv j k := fdot (fun k => qZp (i*(dnb*dhb)+k)) (fun k => qRp (j*(dnb*dhb)+k)) dnb dhb
    have : T u v - RBR s u v = ∑ k ∈ range np, (YY s u k - Sc 2 * qYv (s*np+u) k - Sc 3 * qZv (s*np+u) k) * R v k := by
      simp only [T, bf, RBR, YY, d1, d2, d3, en, sub_mul, sum_sub_distrib, mul_sum, sum_mul, mul_assoc, sub_add_eq_sub_sub, R, B]; rw [sum_comm]; congr 2; /-> ⊢ ∑ y ∈ range np, ∑ x ∈ range np, qRv (s * np + u) x * (qBv (s * np + x) y * qRv (s * np + v) y) = ∑ x ∈ range np, ∑ x_1 ∈ range np, qRv (s * np + u) x_1 * (qBv (s * np + x) x_1 * qRv (s * np + v) x) -/ exact S2_cg fun i a j b => by rw [(C i a j b).2.2.1]
    have : |T u v - RBR s u v| ≤ ∑ k ∈ range np, Sc 3 * 268435456 := this ▸ (abs_sum_le_sum_abs _ _).trans (sum_le_sum fun k h => by
      --> k : ℕ;  h : k ∈ range np
      --> ⊢ |(YY s u k - Sc 2 * qYv (s * np + u) k - Sc 3 * qZv (s * np + u) k) * R v k| ≤ Sc 3 * 268435456
      have p := (C u a k (mem_range.1 h)).2.2.2.1
      --> p : |YY s u k - Sc 2 * qYv (s * np + u) k - Sc 3 * qZv (s * np + u) k| ≤ Sc 3
      rw [abs_mul]; /-> ⊢ |YY s u k - Sc 2 * qYv (s * np + u) k - Sc 3 * qZv (s * np + u) k| * |R v k| ≤ Sc 3 * 268435456 -/ exact mul_le_mul p (C v b k (mem_range.1 h)).2.2.2.2 (abs_nonneg _) ((abs_nonneg _).trans p))
    rw [sum_const, card_range, nsmul_eq_mul] at this; /-> this : |T u v - RBR s u v| ≤ ↑np * (Sc 3 * 268435456) -/ linarith [abs_nonneg (T u v - RBR s u v)]
  have hT := bf_err (n := np) (A := T) (B := fun a b => if b ≤ a then RBR s a b else RBR s b a) (e := 2 * (np * (Sc 3 * 268435456))) (fun u a v b => by split_ifs; exacts [er u a v b, sy v u ▸ er v b u a]) y
  --> hT : bf np T y y ≤ bf np (fun a b => if b ≤ a then RBR s a b else RBR s b a) y y + ↑np * (2 * (↑np * (Sc 3 * 268435456))) * bf np Dl y y
  have P : 0 ≤ bf np _ y y := F.baz2.2 s hs y
  --> P : 0 ≤ bf np (fun u v => Sc 0 * qRv (s * np + u) v - Sc4 * ((if v < u then 2 * RBR s u v else if u = v then RBR s u v else 0) + ↑np * (2 * (↑np * (Sc 3 * 268435456))) * Dl u v)) y y
  simp only [bf_sub, bf_cm, bf_add, bf_low] at P
  --> P : 0 ≤ Sc 0 * bf np (fun i => qRv (s * np + i)) y y - Sc4 * (bf np (fun a b => if b ≤ a then RBR s a b else RBR s b a) y y + … * bf np Dl y y)
  have : 0 ≤ eR * ∑ i ∈ range np, y i^2 := by positivity
  linarith [hR y, mul_le_mul_of_nonneg_left hT F.baz2.1.le]
def vs (z : E3 × E3) := (√(r2 z.1 z.2))⁻¹ - kr dw wc wb z + c0
def K5 (p q r s : ℕ) := (K4 p q r s + K4 q p s r)/2
lemma bazley (F : Facts) (f : E3 × E3 → ℝ) (n : Ni f) (i : Integrable fun z => vs z * f z^2) :
    S4 dM (fun p q r s => K5 p q r s * (c2 (po p) (po q) f * c2 (po r) (po s) f)) ≤ ∫ z, vs z * f z^2 := by
  have ae : ∀ᵐ z : E3 × E3, 0 < kr dR Rc Rb z ∧ 1 ≤ kr dR Rc Rb z * vs z := by
    have : ∀ᵐ z : E3 × E3, 0 < r2 z.2 z.1 := (Measure.ae_prod_iff_ae_ae (measurableSet_lt measurable_const (by unfold r2; fun_prop))).2 (ae_of_all _ ae_r2)
    refine this.mono fun z h => ?_
    --> z : E3 × E3;  h : 0 < r2 z.2 z.1
    rw [r2_comm] at h
    --> h : 0 < r2 z.1 z.2
    simpa only [Real.sq_sqrt h.le, one_div, vs, kr] using radR F (Real.sqrt_pos.2 h)
  have bR := kr_bd dR Rc Rbp
  --> bR : Bd (kr dR Rc Rb)
  let g (s u : ℕ) (z : E3 × E3) := Dw u * (po (pa u) z.1 * po (pb u) z.2 + Sg s * (po (pb u) z.1 * po (pa u) z.2))
  have tn p q := (pon p).ten (pon q)
  --> tn : ∀ (p q : ℕ), Ni fun z => po p z.1 * po q z.2
  have gn s u : Ni (g s u) := ((tn _ _).add ((tn _ _).cm _)).cm _
  have eg s t u v : ip (g s u) (fun z => g t v z * kr dR Rc Rb z) = Dw u * Dw v * ((1+Sg s*Sg t) * RI (pa u) (pa v) (pb u) (pb v) + (Sg s+Sg t) * RI (pa u) (pb v) (pb u) (pa v)) := by
    have h a b c d := eri_h bR (pon a) (pon b) (pon c) (pon d)
    --> h : ∀ (a b c d : ℕ), HI volume (fun z => kr dR Rc Rb z * (po a z.1 * po b z.1 * (po c z.2 * po d z.2))) (eri (kr dR Rc Rb) (po a) (po b) (po c) (po d))
    refine (((((h (pa u) (pa v) (pb u) (pb v)).add ((h (pb u) (pb v) (pa u) (pa v)).cm (Sg s*Sg t))).add ((h (pa u) (pb v) (pb u) (pa v)).cm (Sg t))).add ((h (pb u) (pa v) (pa u) (pb v)).cm (Sg s))).cm (Dw u*Dw v)).eq (fun z => by simp only [g]; ring) ?_
    --> ⊢ … = Dw u * Dw v * (eri (kr dR Rc Rb) (po (pa u)) (po (pa v)) (po (pb u)) (po (pb v)) + Sg s * Sg t * eri (kr dR Rc Rb) (po (pb u)) (po (pb v)) (po (pa u)) (po (pa v)) + Sg t * eri (kr dR Rc Rb) (po (pa u)) (po (pb v)) (po (pb u)) (po (pa v)) + Sg s * eri (kr dR Rc Rb) (po (pb u)) (po (pa v)) (po (pa u)) (po (pb v)))
    rw [eri_s (kr_sw _ _ _) (po (pb u)), eri_s (kr_sw _ _ _) (po (pb u))]; unfold RI; /-> ⊢ Dw u * Dw v * ((1 + Sg s * Sg t) * … + (Sg s + Sg t) * …) = Dw u * Dw v * (eri (kr dR Rc Rb) (po (pa u)) (po (pa v)) (po (pb u)) (po (pb v)) + Sg s * Sg t * eri (kr dR Rc Rb) (po (pa u)) (po (pa v)) (po (pb u)) (po (pb v)) + Sg t * eri (kr dR Rc Rb) (po (pa u)) (po (pb v)) (po (pb u)) (po (pa v)) + Sg s * eri (kr dR Rc Rb) (po (pa u)) (po (pb v)) (po (pb u)) (po (pa v))) -/ ring
  have gR s u : Ni fun z => g s u z * kr dR Rc Rb z := by simpa only [mul_comm] using bR.ni (gn s u)
  have ll s t x y : HI volume (fun z => lc np x (g s) z * (lc np y (g t) z * kr dR Rc Rb z)) _ :=
    ((Ni.lc (gn s) np x).p (Ni.lc (gR t) np y)).cg (fun _ => by rw [lc_mul]) (ip_ll (gn s) (gR t) np x y).symm
  --> ll : ∀ (s t : ℕ) (x y : ℕ → ℝ), HI volume (fun z => lc np x (g s) z * (lc np y (g t) z * kr dR Rc Rb z)) (bf np (fun i j => ip (g s i) fun z => g t j z * kr dR Rc Rb z) x y)
  have dg s (h : s < 2) y := (ll s s y y).cg (b := bf np (RR s) y y) (fun _ => rfl) (bf_cg (fun u a v b => by
    --> s : ℕ;  h : s < 2;  y : ℕ → ℝ;  u : ℕ;  a : u < np;  v : ℕ;  b : v < np
    --> ⊢ RR s u v = ip (g s u) fun z => g s v z * kr dR Rc Rb z
    rw [eg, RR, MO_eq F (pa_lt a) (pa_lt b) (pb_lt a) (pb_lt b), MO_eq F (pa_lt a) (pb_lt b) (pb_lt a) (pa_lt b)]
    --> ⊢ Dw u * Dw v * (2 * (RI (pa u) (pa v) (pb u) (pb v) + Sg s * RI (pa u) (pb v) (pb u) (pa v))) = Dw u * Dw v * ((1 + Sg s * Sg s) * RI (pa u) (pa v) (pb u) (pb v) + (Sg s + Sg s) * RI (pa u) (pb v) (pb u) (pa v))
    unfold Sg; interval_cases s <;> push_cast <;> ring) _ _)
  --> dg : ∀ s < 2, ∀ (y : ℕ → ℝ), HI volume (fun x => lc np y (g s) x * (lc np y (g s) x * kr dR Rc Rb x)) (bf np (RR s) y y)
  have Y s (h : s < 2) := baz F h (fun y => (dg s h y).e ▸ integral_nonneg_of_ae (ae.mono fun z k => by simp only [Pi.zero_apply, ← mul_assoc]; exact mul_nonneg (mul_self_nonneg _) k.1.le)) fun u => ip (g s u) f
  --> Y : ∀ s < 2, ∃ y, (bf np (fun u v => BB s (tix u v)) (fun u => ip (g s u) f) fun u => ip (g s u) f) ≤ 2 * ∑ u ∈ range np, y u * ip (g s u) f - bf np (RR s) y y
  obtain ⟨x, hx⟩ := Y 0 (by simp); obtain ⟨y, hy⟩ := Y 1 (by simp)
  --> x : ℕ → ℝ
  --> hx : (bf np (fun u v => BB 0 (tix u v)) (fun u => ip (g 0 u) f) fun u => ip (g 0 u) f) ≤ 2 * ∑ u ∈ range np, x u * ip (g 0 u) f - bf np (RR 0) x x
  --> y : ℕ → ℝ
  --> hy : (bf np (fun u v => BB 1 (tix u v)) (fun u => ip (g 1 u) f) fun u => ip (g 1 u) f) ≤ 2 * ∑ u ∈ range np, y u * ip (g 1 u) f - bf np (RR 1) y y
  have cr := (ll 0 1 x y).cg (b := 0) (fun _ => rfl) (by norm_num [eg, Sg, bf])
  --> cr : HI volume (fun x_1 => lc np x (g 0) x_1 * (lc np y (g 1) x_1 * kr dR Rc Rb x_1)) 0
  have A := (((((((Ni.lc (gn 0) np x).p n).add ((Ni.lc (gn 1) np y).p n)).cm 2).sub (dg 0 (by simp) x)).sub (dg 1 (by simp) y)).sub (cr.cm 2)).ae (hi i) (ae.mono fun z k =>
    le_of_mul_le_mul_left (by linarith [mul_le_mul_of_nonneg_left k.2 (sq_nonneg (f z)), sq_nonneg (f z - kr dR Rc Rb z * (lc np x (g 0) z + lc np y (g 1) z))]) k.1)
  --> A : 2 * (ip (lc np x (g 0)) f + ip (lc np y (g 1)) f) - bf np (RR 0) x x - bf np (RR 1) y y - 2 * 0 ≤ ∫ (x : E3 × E3), vs x * f x ^ 2
  rw [ip_lc (gn 0) n, ip_lc (gn 1) n] at A
  --> A : 2 * (∑ i ∈ range np, x i * ip (g 0 i) f + ∑ i ∈ range np, y i * ip (g 1 i) f) - bf np (RR 0) x x - bf np (RR 1) y y - 2 * 0 ≤ ∫ (x : E3 × E3), vs x * f x ^ 2
  refine le_trans (le_of_eq_of_le ?_ (add_le_add hx hy)) (by linarith)
  --> ⊢ … = (bf np (fun u v => BB 0 (tix u v)) (fun u => ip (g 0 u) f) fun u => ip (g 0 u) f) + bf np (fun u v => BB 1 (tix u v)) (fun u => ip (g 1 u) f) fun u => ip (g 1 u) f
  let c p q := c2 (po p) (po q) f
  have ez s u : ip (g s u) f = Dw u * (c (pa u) (pb u) + Sg s * c (pb u) (pa u)) := ((((tn (pa u) (pb u)).p n).add (((tn (pb u) (pa u)).p n).cm (Sg s))).cm (Dw u)).eq (fun _ => by simp only [g]; ring) rfl
  have eb s (z : ℕ → ℝ) : bf np (fun u v => BB s (tix u v)) (fun u => Dw u * z u) (fun u => Dw u * z u) = bf np (B0 s) z z := by
    trans bf np (fun u v => 1/2 * (B0 s u v + B0 s v u)) z z
    --> ⊢ … = bf np (fun u v => 1 / 2 * (B0 s u v + B0 s v u)) z z
    · refine S2_cg fun u a v b => ?_
      --> u : ℕ;  a : u < np;  v : ℕ;  b : v < np
      --> ⊢ (fun u => Dw u * z u) u * (fun u v => BB s (tix u v)) u v * (fun u => Dw u * z u) v = z u * … u v * z v
      have := F.baz0.2.2 u a; have := F.baz0.2.2 v b
      --> this✝ : 0 < Dw u;  this : 0 < Dw v
      simp only [BB]; rw [tix_eq (fun u v => (B0 s u v + B0 s v u)/2/(Dw u*Dw v)) (fun _ _ => by ring)]; /-> ⊢ Dw u * z u * ((B0 s u v + B0 s v u) / 2 / (Dw u * Dw v)) * (Dw v * z v) = z u * (1 / 2 * (B0 s u v + B0 s v u)) * z v -/ field_simp
    --> ⊢ bf np (fun u v => 1 / 2 * (B0 s u v + B0 s v u)) z z = bf np (B0 s) z z
    · rw [bf_cm, bf_add, bf_tr np (B0 s)]; /-> ⊢ 1 / 2 * (bf np (B0 s) z z + bf np (B0 s) z z) = bf np (B0 s) z z -/ ring
  simp only [ez, eb]; simp only [S4, S2_tri dM, bf, np, ← sum_add_distrib, mul_sum]
  exact S2_cg fun u _ v _ => by simp only [B0, Sg, c, K5]; push_cast; /-> u : ℕ;  x✝¹ : u < tri dM;  v : ℕ;  x✝ : v < tri dM  ⊢ (long) -/ ring
lemma ZZ_eq (s i j) : ZZ s (tix i j) = ∑ k ∈ range (dzb*25*2), qLv (s*dz+i) k * qLv (s*dz+j) k := by
  have d i j : LL i j = ∑ k ∈ range (dzb*25*2), qLv i k * qLv j k := fdot (fun k => qLp (i*(dzb*25)+k)) (fun k => qLp (j*(dzb*25)+k)) dzb 25
  rw [ZZ, d]; /-> ⊢ ∑ k ∈ range (dzb * 25 * 2), qLv (s * dz + pa (tix i j)) k * qLv (s * dz + pb (tix i j)) k = … -/ exact tix_eq (fun i j => ∑ k ∈ range (dzb*25*2), qLv (s*dz+i) k * qLv (s*dz+j) k) (fun _ _ => sum_congr rfl fun _ _ => mul_comm _ _) i j
lemma S4_12 (n F) : S4 n F = S4 n fun a b c d => F b a c d := by unfold S4 S2; exact sum_comm
lemma S4_23 (n F) : S4 n F = S4 n fun a b c d => F a c b d := by unfold S4 S2; exact sum_congr rfl fun _ _ => sum_comm
lemma S4_34 (n F) : S4 n F = S4 n fun a b c d => F a b d c := S2_cg fun _ _ _ _ => sum_comm
lemma S4_dl (n) (Z : ℕ → ℕ → ℕ → ℕ → ℝ) (g : ℕ → ℕ → ℝ) : S4 n (fun a p b q => Z a p b q * ((if a = b then 1 else 0) * g p q)) = S2 n fun p q => (∑ a ∈ range n, Z a p a q) * g p q := by
  rw [S4_12, S4_34, S4_23]; refine S2_cg fun p _ q _ => ?_
  --> p : ℕ;  x✝¹ : p < n;  q : ℕ;  x✝ : q < n
  --> ⊢ S2 n ((fun a b c d => Z c a d b * ((if c = d then 1 else 0) * g a b)) p q) = (∑ a ∈ range n, Z a p a q) * g p q
  rw [sum_mul]; /-> ⊢ S2 n ((fun a b c d => Z c a d b * ((if c = d then 1 else 0) * g a b)) p q) = ∑ i ∈ range n, Z i p i q * g p q -/ exact sum_congr rfl fun a h => by simp [mem_range.1 h]
lemma occ (O : Orb) {f} (h : Dom f) (an : Anti f) (n : ip f f = 1) (v : ℕ → ℝ) : S2 O.M (fun p q => v p * v q * O.g1 f p q) ≤ 2 * ∑ p ∈ range O.M, v p * v p := by
  obtain ⟨A, B⟩ := O.sos h an fun p q => v p * v q
  --> A : ∀ (t : ℝ), 0 ≤ (((S4 O.M fun a p b q => v a * v p * (v b * v q) * ((if a = b then 1 else 0) * O.g1 f p q)) + S4 O.M fun a p b q => v a * v p * (v b * v q) * O.g2 f p b a q) + 2 * S2 O.M fun a p => v a * v p * t * O.g1 f a p) + t * t * ip f f
  --> B : ((S4 O.M fun a p b q => v a * v p * (v b * v q) * O.g2 f p b a q) + 2 * S4 O.M fun a p b q => v a * v p * (v b * v q) * O.g2 f p b q a) ≤ 3 * S4 O.M fun a p b q => v a * v p * (v b * v q) * ((if a = b then 1 else 0) * O.g1 f p q)
  set g := S2 O.M fun p q => v p * v q * O.g1 f p q
  --> ⊢ g ≤ 2 * ∑ p ∈ range O.M, v p * v p
  have e : S4 O.M (fun a p b q => v a * v p * (v b * v q) * O.g2 f p b q a) = S4 O.M (fun a p b q => v a * v p * (v b * v q) * O.g2 f p b a q) := by
    rw [S4_12, S4_23, S4_34, S4_23, S4_12]; /-> ⊢ (S4 O.M fun a b c d => v d * v b * (v c * v a) * O.g2 f b c a d) = … -/ exact S4_cg (by intros; /-> p✝ : ℕ;  a✝³ : p✝ < O.M;  q✝ : ℕ;  a✝² : q✝ < O.M;  r✝ : ℕ;  a✝¹ : r✝ < O.M;  s✝ : ℕ;  a✝ : s✝ < O.M  ⊢ v s✝ * v q✝ * (v r✝ * v p✝) * O.g2 f q✝ r✝ p✝ s✝ = v p✝ * v q✝ * (v r✝ * v s✝) * O.g2 f q✝ r✝ p✝ s✝ -/ ring)
  have e1 : S2 O.M (fun p q => (∑ a ∈ range O.M, v a * v p * (v a * v q)) * O.g1 f p q) = (∑ p ∈ range O.M, v p * v p) * g := by
    simp only [g, S2, mul_sum]; simp only [sum_mul]; /-> ⊢ ∑ x ∈ range O.M, ∑ x_1 ∈ range O.M, ∑ i ∈ range O.M, v i * v x * (v i * v x_1) * O.g1 f x x_1 = ∑ x ∈ range O.M, ∑ x_1 ∈ range O.M, ∑ i ∈ range O.M, v i * v i * (v x * v x_1 * O.g1 f x x_1) -/ exact S2_cg fun _ _ _ _ => sum_congr rfl fun _ _ => by ring
  have e2 (t : ℝ) : S2 O.M (fun p q => v p * v q * t * O.g1 f p q) = t * g := by simp only [g, S2, mul_sum]; /-> ⊢ ∑ x ∈ range O.M, ∑ x_1 ∈ range O.M, v x * v x_1 * t * O.g1 f x x_1 = ∑ x ∈ range O.M, ∑ i ∈ range O.M, t * (v x * v i * O.g1 f x i) -/ exact S2_cg (by intros; /-> p✝ : ℕ;  a✝¹ : p✝ < O.M;  q✝ : ℕ;  a✝ : q✝ < O.M  ⊢ v p✝ * v q✝ * t * O.g1 f p✝ q✝ = t * (v p✝ * v q✝ * O.g1 f p✝ q✝) -/ ring)
  have A := A (-g)
  --> A : 0 ≤ (… + 2 * S2 O.M fun a p => v a * v p * -g * O.g1 f a p) + -g * -g * ip f f
  rw [S4_dl, e1] at A B; rw [e] at B; rw [e2, n] at A
  --> B : (… + 2 * S4 O.M fun a p b q => v a * v p * (v b * v q) * O.g2 f p b a q) ≤ 3 * ((∑ p ∈ range O.M, v p * v p) * g)
  --> A : 0 ≤ ((∑ p ∈ range O.M, v p * v p) * g + …) + 2 * (-g * g) + -g * -g * 1
  have : 0 ≤ ∑ p ∈ range O.M, v p * v p := sum_nonneg fun _ _ => mul_self_nonneg _
  by_contra! c; /-> c : 2 * ∑ p ∈ range O.M, v p * v p < g  ⊢ False -/ linarith [mul_pos (sub_pos.2 c) (show 0 < g by linarith)]
lemma sdp (F : Facts) {f} (h : Dom f) (an : Anti f) (n : ip f f = 1) :
    0 ≤ S2 dM (fun p q => hP p q * (PO F).g1 f p q) + 1/2 * S4 dM (fun p q r s => K5 p q r s * (PO F).g2 f p q r s) + half * (Zw0*Zw0*ZZ 0 (tix 0 0)) + 2 * S2 dM fun j p => Nv j p * Nv j p := by
  have eM : (PO F).M = dM := rfl
  generalize PO F = O at *
  --> O : Orb;  eM : O.M = dM
  --> ⊢ 0 ≤ ((S2 dM fun p q => hP p q * O.g1 f p q) + 1 / 2 * S4 dM fun p q r s => K5 p q r s * O.g2 f p q r s) + half * (Zw0 * Zw0 * ZZ 0 (tix 0 0)) + …
  let c (s k a p : ℕ) := Zw a p * qLv (s*dz+Zi a p) k
  have eZ s a p b q : ∑ k ∈ range (dzb*25*2), c s k a p * c s k b q = Z4 s a p b q := by rw [Z4, ZZ_eq, mul_sum]; /-> ⊢ … = ∑ i ∈ range (dzb * 25 * 2), Zw a p * Zw b q * (qLv (s * dz + Zi a p) i * qLv (s * dz + Zi b q) i) -/ exact sum_congr rfl fun _ _ => by simp only [c]; /-> x✝ : x✝¹ ∈ range (dzb * 25 * 2)  ⊢ Zw a p * qLv (s * dz + Zi a p) x✝¹ * (Zw b q * qLv (s * dz + Zi b q) x✝¹) = Zw a p * Zw b q * (qLv (s * dz + Zi a p) x✝¹ * qLv (s * dz + Zi b q) x✝¹) -/ ring
  let t k := Zw0 * qLv (0*dz+0) k
  have e1 a p : ∑ k ∈ range (dzb*25*2), c 0 k a p * t k = Zw a p * Zw0 * ZZ 0 (tix (Zi a p) 0) := by rw [ZZ_eq, mul_sum]; /-> ⊢ … = ∑ i ∈ range (dzb * 25 * 2), Zw a p * Zw0 * (qLv (0 * dz + Zi a p) i * qLv (0 * dz + 0) i) -/ exact sum_congr rfl fun _ _ => by simp only [c, t]; /-> x✝ : x✝¹ ∈ range (dzb * 25 * 2)  ⊢ Zw a p * qLv (0 * dz + Zi a p) x✝¹ * (Zw0 * qLv (0 * dz + 0) x✝¹) = Zw a p * Zw0 * (qLv (0 * dz + Zi a p) x✝¹ * qLv (0 * dz + 0) x✝¹) -/ ring
  have e0 : ∑ k ∈ range (dzb*25*2), t k * t k = Zw0 * Zw0 * ZZ 0 (tix 0 0) := by rw [ZZ_eq, mul_sum]; /-> ⊢ … = ∑ i ∈ range (dzb * 25 * 2), Zw0 * Zw0 * (qLv (0 * dz + 0) i * qLv (0 * dz + 0) i) -/ exact sum_congr rfl fun _ _ => by simp only [t]; /-> x✝¹ : ℕ;  x✝ : x✝¹ ∈ range (dzb * 25 * 2)  ⊢ Zw0 * qLv (0 * dz + 0) x✝¹ * (Zw0 * qLv (0 * dz + 0) x✝¹) = Zw0 * Zw0 * (qLv (0 * dz + 0) x✝¹ * qLv (0 * dz + 0) x✝¹) -/ ring
  clear_value c t
  have A := sum_nonneg fun k (_ : k ∈ range (dzb*25*2)) => (O.sos h an (c 0 k)).1 (t k)
  --> A : 0 ≤ ∑ i ∈ range (dzb * 25 * 2), ((((S4 O.M fun a p b q => c 0 i a p * c 0 i b q * ((if a = b then 1 else 0) * O.g1 f p q)) + S4 O.M fun a p b q => c 0 i a p * c 0 i b q * O.g2 f p b a q) + 2 * S2 O.M fun a p => c 0 i a p * t i * O.g1 f a p) + t i * t i * ip f f)
  have B := sum_le_sum fun k (_ : k ∈ range (dzb*25*2)) => (O.sos h an (c 1 k)).2
  --> B : ∑ i ∈ range (dzb * 25 * 2), ((S4 O.M fun a p b q => c 1 i a p * c 1 i b q * O.g2 f p b a q) + 2 * S4 O.M fun a p b q => c 1 i a p * c 1 i b q * O.g2 f p b q a) ≤ ∑ i ∈ range (dzb * 25 * 2), 3 * S4 O.M fun a p b q => c 1 i a p * c 1 i b q * ((if a = b then 1 else 0) * O.g1 f p q)
  simp only [sum_add_distrib, ← mul_sum, S4_sum, S2_sum, ← sum_mul, eZ, e1, e0, n, eM] at A B
  --> A : 0 ≤ (((S4 dM fun i j a b => Z4 0 i j a b * ((if i = a then 1 else 0) * O.g1 f j b)) + S4 dM fun i j a b => Z4 0 i j a b * O.g2 f j a i b) + 2 * S2 dM fun i j => Zw i j * Zw0 * ZZ 0 (tix (Zi i j) 0) * O.g1 f i j) + Zw0 * Zw0 * ZZ 0 (tix 0 0) * 1
  --> B : ((S4 dM fun i j a b => Z4 1 i j a b * O.g2 f j a i b) + 2 * S4 dM fun i j a b => Z4 1 i j a b * O.g2 f j a b i) ≤ 3 * S4 dM fun i j a b => Z4 1 i j a b * ((if i = a then 1 else 0) * O.g1 f j b)
  rw [S4_dl] at A B
  --> A : 0 ≤ (((S2 dM fun p q => (∑ a ∈ range dM, Z4 0 a p a q) * O.g1 f p q) + …) + …) + Zw0 * Zw0 * ZZ 0 (tix 0 0) * 1
  --> B : … ≤ 3 * S2 dM fun p q => (∑ a ∈ range dM, Z4 1 a p a q) * O.g1 f p q
  have C := sum_le_sum fun j (_ : j ∈ range dM) => occ O h an n (Nv j)
  --> C : (∑ i ∈ range dM, S2 O.M fun p q => Nv i p * Nv i q * O.g1 f p q) ≤ ∑ i ∈ range dM, 2 * ∑ p ∈ range O.M, Nv i p * Nv i p
  simp only [← mul_sum, S2_sum, ← sum_mul, eM] at C
  --> C : (S2 dM fun i j => (∑ i_1 ∈ range dM, Nv i_1 i * Nv i_1 j) * O.g1 f i j) ≤ 2 * ∑ i ∈ range dM, ∑ x ∈ range dM, Nv i x * Nv i x
  have D := sum_le_sum fun p (_ : p ∈ range dM) => mul_le_mul_of_nonneg_left (O.contr h p) (abs_nonneg (Es p))
  --> D : ∑ i ∈ range dM, |Es i| * ∑ q ∈ range O.M, O.g2 f i q i q ≤ ∑ i ∈ range dM, |Es i| * (27 * O.g1 f i i)
  have P {H} (p : psd dM H) : 0 ≤ S2 dM fun p q => H p q * O.g1 f p q := by
    have := sum_nonpos fun i (_ : i ∈ univ) => (O.one h i (fun p q => -1 * H p q) (integrable_zero _ _ _) fun x _ => by
      --> i : Fin 28;  x✝¹ : i ∈ univ;  x : Fin 28 → E3
      --> x✝ : Integrable (fun y => 0 (Function.update x i y)) volume
      --> ⊢ have z := fun p => ip (O.o p) fun y => f (Function.update x i y); bf O.M (fun p q => -1 * H p q) z z ≤ ∫ (y : E3), 0 (Function.update x i y)
      intro z; have : 0 ≤ bf dM H z z := p z
      --> z : ℕ → ℝ  ⊢ bf O.M (fun p q => -1 * H p q) z z ≤ ∫ (y : E3), 0 (Function.update x i y)
      rw [bf_cm, eM]; simpa using this).trans_eq (integral_zero _ _)
    --> this : (∑ i, S2 O.M fun p q => -1 * H p q * ip f (O.e i p q f)) ≤ 0
    simp only [S2, sum_comm (s := (univ : Finset (Fin 28))), mul_assoc, ← mul_sum, eM, Orb.g1] at this ⊢; /-> this : -1 * ∑ x ∈ range dM, ∑ x_1 ∈ range dM, H x x_1 * ∑ i, ip f (O.e i x x_1 f) ≤ 0  ⊢ 0 ≤ ∑ p ∈ range dM, ∑ q ∈ range dM, H p q * ∑ i, ip f (O.e i p q f) -/ linarith
  have P := P F.last
  --> P : 0 ≤ S2 dM fun p q => (hP p q - half * ∑ a ∈ range dM, (Z4 0 a p a q + 3 * Z4 1 a p a q) - Zw p q * Zw0 * ZZ 0 (tix (Zi p q) 0) - 27 * |Es p| * Dl p q + ∑ j ∈ range dM, Nv j p * Nv j q) * O.g1 f p q
  have K : S4 dM (fun p q r s => K4 p q r s * O.g2 f p q r s) = S4 dM (fun a p b q => Z4 0 a p b q * O.g2 f p b a q) - S4 dM (fun a p b q => Z4 1 a p b q * O.g2 f p b a q) - 2 * S4 dM (fun a p b q => Z4 1 a p b q * O.g2 f p b q a) - 2 * ∑ p ∈ range dM, |Es p| * ∑ q ∈ range dM, O.g2 f p q p q := by
    simp only [K4, sub_mul, ← S4_sub]; refine congrArg₂ _ (congrArg₂ _ (congrArg₂ _ ?_ ?_) ?_) ?_
    --> ⊢ (S4 dM fun i j a b => Z4 0 a i j b * O.g2 f i j a b) = S4 dM fun a p b q => Z4 0 a p b q * O.g2 f p b a q
    · rw [S4_23, S4_12]
    --> ⊢ (S4 dM fun i j a b => Z4 1 a i j b * O.g2 f i j a b) = S4 dM fun a p b q => Z4 1 a p b q * O.g2 f p b a q
    · rw [S4_23, S4_12]
    --> ⊢ (S4 dM fun i j a b => 2 * Z4 1 b i j a * O.g2 f i j a b) = …
    · rw [S4_34, S4_23, S4_12, S4_cm]; /-> ⊢ (S4 dM fun a b c d => 2 * Z4 1 a b c d * O.g2 f b c d a) = S4 dM fun i j a b => 2 * (Z4 1 i j a b * O.g2 f j a b i) -/ simp only [mul_assoc]
    --> ⊢ (S4 dM fun i j a b => (if i = a ∧ j = b then 2 * |Es i| else 0) * O.g2 f i j a b) = …
    · simp only [mul_sum]; /-> ⊢ … = ∑ x ∈ range dM, ∑ i ∈ range dM, 2 * (|Es x| * O.g2 f x i x i) -/ exact S2_cg fun p a q b => by simp [S2, ite_and, a, b, mul_assoc]
  have E : S2 dM (fun p q => 27 * |Es p| * Dl p q * O.g1 f p q) = ∑ p ∈ range dM, |Es p| * (27 * O.g1 f p p) := sum_congr rfl fun p a => by simp [Dl, mem_range.1 a]; /-> p : ℕ;  a : p ∈ range dM  ⊢ 27 * |Es p| * O.g1 f p p = |Es p| * (27 * O.g1 f p p) -/ ring
  have K' : S4 dM (fun p q r s => K5 p q r s * O.g2 f p q r s) = S4 dM (fun p q r s => K4 p q r s * O.g2 f p q r s) := by
    have : S4 dM (fun p q r s => K4 q p s r * O.g2 f p q r s) = S4 dM (fun p q r s => K4 p q r s * O.g2 f p q r s) := by
      rw [S4_12, S4_34]; /-> ⊢ (S4 dM fun a b c d => K4 a b c d * O.g2 f b a d c) = S4 dM fun p q r s => K4 p q r s * O.g2 f p q r s -/ exact S4_cg fun p _ q _ r _ s _ => by rw [O.g2_sw h q]
    simp only [S4, S2, K5, div_mul_eq_mul_div, ← sum_div, add_mul, sum_add_distrib] at this ⊢; linarith only [this]
  rw [K', K]
  --> ⊢ 0 ≤ … + 1 / 2 * ((((S4 dM fun a p b q => Z4 0 a p b q * O.g2 f p b a q) - S4 dM fun a p b q => Z4 1 a p b q * O.g2 f p b a q) - 2 * S4 dM fun a p b q => Z4 1 a p b q * O.g2 f p b q a) - 2 * ∑ p ∈ range dM, |Es p| * ∑ q ∈ range dM, O.g2 f p q p q) + half * (Zw0 * Zw0 * ZZ 0 (tix 0 0)) + …
  simp only [S2, eM, half, add_mul, sub_mul, sum_add_distrib, sum_sub_distrib, mul_assoc, ← mul_sum] at A B C D P E ⊢
  --> A : 0 ≤ (∑ x ∈ range dM, ∑ x_1 ∈ range dM, (∑ a ∈ range dM, Z4 0 a x a x_1) * O.g1 f x x_1 + …) + 2 * ∑ x ∈ range dM, ∑ x_1 ∈ range dM, Zw x x_1 * (Zw0 * (ZZ 0 (tix (Zi x x_1) 0) * O.g1 f x x_1)) + Zw0 * (Zw0 * (ZZ 0 (tix 0 0) * 1))
  --> B : … ≤ 3 * ∑ x ∈ range dM, ∑ x_1 ∈ range dM, (∑ a ∈ range dM, Z4 1 a x a x_1) * O.g1 f x x_1
  --> C : ∑ x ∈ range dM, ∑ x_1 ∈ range dM, (∑ i ∈ range dM, Nv i x * Nv i x_1) * O.g1 f x x_1 ≤ …
  --> D : ∑ x ∈ range dM, |Es x| * ∑ x_1 ∈ range dM, O.g2 f x x_1 x x_1 ≤ ∑ i ∈ range dM, |Es i| * (27 * O.g1 f i i)
  --> E : 27 * ∑ i ∈ range dM, |Es i| * ∑ i_1 ∈ range dM, Dl i i_1 * O.g1 f i i_1 = …
  --> ⊢ 0 ≤ ∑ x ∈ range dM, ∑ x_1 ∈ range dM, hP x x_1 * O.g1 f x x_1 + … + 1 / 2 * (Zw0 * (Zw0 * ZZ 0 (tix 0 0))) + 2 * ∑ x ∈ range dM, ∑ x_1 ∈ range dM, Nv x x_1 * Nv x x_1
  linarith
end Glue3
section Glue4
open Numerics Function
lemma bf_errw {n A B} {t : ℕ → ℝ} (h : ∀ i < n, ∀ j < n, |A i j - B i j| ≤ t i * t j) (x) : bf n A x x ≤ bf n B x x + n * bf n (fun i j => t i^2 * Dl i j) x x := by
  have : bf n (fun i j => A i j - B i j) x x ≤ ∑ i ∈ range n, ∑ j ∈ range n, (1/2*(t i^2*x i^2) + 1/2*(t j^2*x j^2)) := sum_le_sum fun i a => sum_le_sum fun j b => by
    --> i : ℕ;  a : i ∈ range n;  j : ℕ;  b : j ∈ range n
    --> ⊢ x i * (fun i j => A i j - B i j) i j * x j ≤ 1 / 2 * (t i ^ 2 * x i ^ 2) + 1 / 2 * (t j ^ 2 * x j ^ 2)
    obtain ⟨p, q⟩ := abs_le.1 (h i (mem_range.1 a) j (mem_range.1 b))
    --> p : -(t i * t j) ≤ A i j - B i j;  q : A i j - B i j ≤ t i * t j
    have : |x i * (A i j - B i j) * x j| ≤ |t i * x i| * |t j * x j| := by
      have := (h i (mem_range.1 a) j (mem_range.1 b)).trans (le_abs_self _)
      --> this : |A i j - B i j| ≤ |t i * t j|
      simp only [abs_mul] at this ⊢; /-> this : |A i j - B i j| ≤ |t i| * |t j|  ⊢ |x i| * |A i j - B i j| * |x j| ≤ |t i| * |x i| * (|t j| * |x j|) -/ linarith [mul_le_mul_of_nonneg_left this (mul_nonneg (abs_nonneg (x i)) (abs_nonneg (x j)))]
    linarith [le_abs_self (x i * (A i j - B i j) * x j), sq_nonneg (|t i * x i| - |t j * x j|), sq_abs (t i * x i), sq_abs (t j * x j)]
  simp only [bf_sub, sum_add_distrib, sum_const, card_range, nsmul_eq_mul, ← mul_sum] at this; rw [bf_dg]; /-> this : bf n A x x - bf n B x x ≤ ↑n * (1 / 2 * ∑ i ∈ range n, t i ^ 2 * x i ^ 2) + ↑n * (1 / 2 * ∑ i ∈ range n, t i ^ 2 * x i ^ 2)  ⊢ bf n A x x ≤ bf n B x x + ↑n * ∑ i ∈ range n, t i ^ 2 * x i ^ 2 -/ linarith
def PW (u : ℕ) := (WG (pa u)).mul (WG (pb u))
def Wch (c : ℕ) := lc dlen (fun j => if Wf (c*dlen+j) = 0 then 0 else Wq (c*dlen+j)) fun j => (PW (c*dlen+j)).f
lemma Wchn (c) : Ni (Wch c) := Ni.lc (fun _ => Ga.fn _) _ _
lemma Wsq (F : Facts) (x) : Wp x^2 ≤ ∑ c ∈ range dch, Wch c x + eW := by
  have a : ∑ c ∈ range dch, Wch c x = _ := (sum_blk dch dlen fun u => (if Wf u = 0 then 0 else Wq u) * (PW u).f x).symm
  --> a : ∑ c ∈ range dch, Wch c x = ∑ x_1 ∈ range (dch * dlen), (if Wf x_1 = 0 then 0 else Wq x_1) * (PW x_1).f x
  rw [a, F.chunk.1, eW, ← sum_add_distrib, pow_two, Wp, lc, sum_mul_sum]
  --> ⊢ ∑ i ∈ range dW, ∑ j ∈ range dW, Wc i * (WG i).f x * (Wc j * (WG j).f x) ≤ ∑ x_1 ∈ range (tri dW), ((if Wf x_1 = 0 then 0 else Wq x_1) * (PW x_1).f x + if Wf x_1 = 0 then |Wq x_1| else 0)
  refine (S2_tri _ _).trans_le (sum_le_sum fun u _ => le_of_eq_of_le (b := Wq u * (PW u).f x) ?_ ?_)
  --> u : ℕ;  x✝ : u ∈ range (tri dW)
  --> ⊢ om u * (Wc (pa u) * (WG (pa u)).f x * (Wc (pb u) * (WG (pb u)).f x) + Wc (pb u) * (WG (pb u)).f x * (Wc (pa u) * (WG (pa u)).f x)) = Wq u * (PW u).f x
  · rw [show Wq u = 2*om u*Wc (pa u)*Wc (pb u) * (WG (pa u)).kk (WG (pb u)) from rfl, mul_assoc _ (Ga.kk _ _), PW, ← Ga.fmul]; /-> ⊢ … = 2 * om u * Wc (pa u) * Wc (pb u) * ((WG (pa u)).f x * (WG (pb u)).f x) -/ ring
  --> u : ℕ;  x✝ : u ∈ range (tri dW)
  --> ⊢ Wq u * (PW u).f x ≤ (if Wf u = 0 then 0 else Wq u) * (PW u).f x + if Wf u = 0 then |Wq u| else 0
  · split_ifs
    --> h✝ : Wf u = 0  ⊢ Wq u * (PW u).f x ≤ 0 * (PW u).f x + |Wq u|
    · simpa using mul_le_mul (le_abs_self (Wq u)) ((PW u).f01 x).2 ((PW u).f01 x).1 (abs_nonneg _)
    --> h✝ : ¬Wf u = 0  ⊢ Wq u * (PW u).f x ≤ Wq u * (PW u).f x + 0
    · simp
def wp (W f g : E3 → ℝ) := ip f fun x => g x * W x
lemma wp_ll {W} (w : Ni W) {f g : ℕ → E3 → ℝ} (h : ∀ i, Ni (f i)) (k : ∀ i, Ni (g i)) (n c d) : wp W (lc n c f) (lc n d g) = bf n (fun i j => wp W (f i) (g j)) c d := by
  rw [wp, ← lc_mul, ip_ll h fun i => (k i).mul w]; /-> ⊢ bf n (fun i j => ip (f i) fun x => g j x * W x) c d = bf n (fun i j => wp W (f i) (g j)) c d -/ rfl
lemma chunk (F : Facts) {c m n} (hc : c < dch) (hm : m < nm) (hn : n < nm) : |wp (Wch c) (lc dN (Xc m) Φ) (lc dN (Xc n) Φ) - Gc c m n| ≤ Tw c m * Tw c n := by
  let g (k t j : ℕ) : ℝ :=
    let h := tix (Sh k (pa t)) (Sh k (pb t)); let a := (PW (c*dlen+j)).a k; let d := (PW (c*dlen+j)).c k - PC k t
    (if Wf (c*dlen+j) = 0 then 0 else √(pi1/(a+(Ex (pa h) + Ex (pb h))))) * Real.exp ((if Wf (c*dlen+j) = 0 then 0 else -Oe a (Ex (pa h) + Ex (pb h))) * (d*d))
  let w u := KK u * ∑ j ∈ range dlen, if Wf (c*dlen+j) = 0 then 0 else Wq (c*dlen+j) * P3 fun k => if Wf (c*dlen+j) = 0 then 0 else g k (UX u k) j
  have H : ∑ m ∈ range nm, ∑ n ∈ range nm, (if |∑ i ∈ range dN, Xc m i * ∑ j ∈ range dN, w (tix i j) * Xc n j - Gc c m n| < Tw c m * Tw c n then 0 else 1 : ℕ) = 0 := F.chunk.2 c hc
  have H := sum_eq_zero_iff.1 (sum_eq_zero_iff.1 H m (mem_range.2 hm)) n (mem_range.2 hn)
  --> H : (if … then 0 else 1) = 0
  have a u : wp (Wch c) (Φ (pa u)) (Φ (pb u)) = w u := by
    rw [wp, Wch, ip_w (fun _ => Ga.fn _) (Φn _) (Φn _)]; simp only [w, mul_sum]; refine sum_congr rfl fun j _ => ?_
    --> j : ℕ;  x✝ : j ∈ range dlen
    --> ⊢ ((if Wf (c * dlen + j) = 0 then 0 else Wq (c * dlen + j)) * ip (Φ (pa u)) fun x => Φ (pb u) x * (PW (c * dlen + j)).f x) = KK u * if Wf (c * dlen + j) = 0 then 0 else Wq (c * dlen + j) * P3 fun k => if Wf (c * dlen + j) = 0 then 0 else g k (UX u k) j
    by_cases h : Wf (c*dlen+j) = 0; /-> h : Wf (c * dlen + j) = 0 -/ simp [h]
    --> h : ¬Wf (c * dlen + j) = 0
    simp only [h, if_false]; rw [mul_left_comm]; congr 1
    --> ⊢ (ip (Φ (pa u)) fun x => Φ (pb u) x * (PW (c * dlen + j)).f x) = KK u * P3 fun k => g k (UX u k) j
    have e k : g k (UX u k) j = (PW (c*dlen+j)).S ((GA (pa u)).mul (GA (pb u))) k := by
      simp only [g, h, if_false, Ga.S, ← PA_eq, ← PC_eq]; rw [tix_eq (fun a b => Ex a + Ex b) (fun _ _ => add_comm _ _)]; /-> ⊢ √(pi1 / ((PW (c * dlen + j)).a k + (Ex (Sh k (pa (UX u k))) + Ex (Sh k (pb (UX u k)))))) * Real.exp (-Oe ((PW (c * dlen + j)).a k) (Ex (Sh k (pa (UX u k))) + Ex (Sh k (pb (UX u k)))) * (((PW (c * dlen + j)).c k - PC k (UX u k)) * ((PW (c * dlen + j)).c k - PC k (UX u k)))) = s1 ((PW (c * dlen + j)).a k) ((PW (c * dlen + j)).c k) (PA k (UX u k)) (PC k (UX u k)) -/ rfl
    simp only [e]; rw [← Ga.ff, ip, ip, ← integral_const_mul]; congr 1; ext x
    --> x : E3
    --> ⊢ Φ (pa u) x * (Φ (pb u) x * (PW (c * dlen + j)).f x) = KK u * ((PW (c * dlen + j)).f x * ((GA (pa u)).mul (GA (pb u))).f x)
    rw [← mul_assoc, Φ, Φ, Ga.fmul, show KK u = (GA (pa u)).kk (GA (pb u)) from rfl]; /-> ⊢ (GA (pa u)).kk (GA (pb u)) * ((GA (pa u)).mul (GA (pb u))).f x * (PW (c * dlen + j)).f x = (GA (pa u)).kk (GA (pb u)) * … -/ ring
  have e i j : wp (Wch c) (Φ i) (Φ j) = w (tix i j) := by
    rw [← a]; /-> ⊢ wp (Wch c) (Φ i) (Φ j) = wp (Wch c) (Φ (pa (tix i j))) (Φ (pb (tix i j))) -/ exact (tix_eq (fun i j => wp (Wch c) (Φ i) (Φ j)) (fun a b => by simp only [wp, ip, mul_left_comm]) _ _).symm
  simp only [wp_ll (Wchn c) Φn Φn, e, bf_sand]
  --> ⊢ |∑ i ∈ range dN, Xc m i * ∑ j ∈ range dN, w (tix i j) * Xc n j - Gc c m n| ≤ Tw c m * Tw c n
  by_contra! k; rw [if_neg k.not_gt] at H; /-> H : 1 = 0;  k : Tw c m * Tw c n < |∑ i ∈ range dN, Xc m i * ∑ j ∈ range dN, w (tix i j) * Xc n j - Gc c m n|  ⊢ False -/ simp at H
def Hf (f t : E3 → ℝ) (g : E3 → ℝ) := ip t g - wp Wp f g
def Af (f t g u : E3 → ℝ) := Hf f t g + k1 * ip f g + 4 * wp Dp f g + 192*eps * ip t g + 1/dl * (ip t u - 2 * wp Wp t g + eW * ip f g)
lemma Hf_ll {f t g : ℕ → E3 → ℝ} (a : ∀ i, Ni (f i)) (b : ∀ i, Ni (t i)) (k : ∀ i, Ni (g i)) (n c d) : Hf (lc n c f) (lc n c t) (lc n d g) = bf n (fun i j => Hf (f i) (t i) (g j)) c d := by
  simp only [Hf, bf_sub, ip_ll b k, wp_ll Wpn a k]
lemma Af_ll {f t : ℕ → E3 → ℝ} (a : ∀ i, Ni (f i)) (b : ∀ i, Ni (t i)) (n c d) : Af (lc n c f) (lc n c t) (lc n d f) (lc n d t) = bf n (fun i j => Af (f i) (t i) (f j) (t j)) c d := by
  simp only [Af, bf_sub, bf_add, bf_cm, Hf_ll a b a, ip_ll a a, ip_ll b a, ip_ll b b, wp_ll Wpn b a, wp_ll Dpn a a]
lemma MH_eq (i j) : Hf (Φ i) (GA i).t (Φ j) = MH i j := by
  rw [Hf, MT_eq, wp, Wp, ip_w (fun _ => Ga.fn _) (Φn _) (Φn _)]; simp only [Φ, Ga.fff]; /-> ⊢ MT i j - ∑ x ∈ range dW, Wc x * P3 ((GA i).S' (GA j) (WG x)) = MH i j -/ rfl
lemma MA_eq (i j) : Af (Φ i) (GA i).t (Φ j) (GA j).t = MA i j := by
  have a : wp Dp (Φ i) (Φ j) = MD i j := by rw [wp, Dp, ip_w (fun _ => Ga.fn _) (Φn _) (Φn _)]; simp only [Φ, Ga.fff]; /-> ⊢ ∑ x ∈ range dP, Dc x * P3 ((GA i).S' (GA j) (WG x)) = MD i j -/ rfl
  have b : wp Wp (GA i).t (Φ j) = MV i j := by
    rw [wp, Wp, ip_w (fun _ => Ga.fn _) (Ga.tn _) (Φn _), MV, mul_sum]; refine sum_congr rfl fun w _ => ?_
    --> w : ℕ;  x✝ : w ∈ range dW
    --> ⊢ (Wc w * ip (GA i).t fun x => Φ j x * (WG w).f x) = -half * (Wc w * (OV 0 (Bx 0 i) (Bx 0 j) w * OW 1 (Bx 1 i) (Bx 1 j) w * OW 2 (Bx 2 i) (Bx 2 j) w + OW 0 (Bx 0 i) (Bx 0 j) w * OV 1 (Bx 1 i) (Bx 1 j) w * OW 2 (Bx 2 i) (Bx 2 j) w + OW 0 (Bx 0 i) (Bx 0 j) w * OW 1 (Bx 1 i) (Bx 1 j) w * OV 2 (Bx 2 i) (Bx 2 j) w))
    have : (GA i).T' (GA j) (WG w) = fun k => OV k (Bx k i) (Bx k j) w := funext fun k => (mul_assoc _ _ _).symm
    rw [Φ, Ga.tff, this, mul_left_comm]; /-> ⊢ -(1 / 2) * (Wc w * T3 (fun k => OV k (Bx k i) (Bx k j) w) ((GA i).S' (GA j) (WG w))) = … -/ rfl
  rw [Af, MH_eq, MS_eq, MT_eq, a, b, Ga.tt]; /-> ⊢ MH i j + k1 * MS i j + 4 * MD i j + 192 * eps * MT i j + 1 / dl * ((T3 ((GA i).Q (GA j)) ((GA i).S (GA j)) + 2 * T3 ((GA i).S (GA j)) ((GA i).T (GA j))) / 4 - 2 * MV i j + eW * MS i j) = MA i j -/ rfl
def scr (x : E3) := ∑ a ∈ range 6, ∑ j ∈ range 5, gs dw (Scc a j) (Scb a j) (r2 x (NP a))
lemma scrn : Ni scr := by unfold scr gs; /-> ⊢ Ni fun x => ∑ a ∈ range 6, ∑ j ∈ range 5, ∑ m ∈ range dw, Scc a j m * Real.exp (-Scb a j m * r2 x (NP a)) -/ exact Ni.sum fun a => Ni.sum fun j => Ni.sum fun k => (gi_ni (Scb0 a j k) (NP a)).cm _
lemma sum_cut {n N} (h : n ≤ N) (f : ℕ → ℝ) : ∑ i ∈ range N, (if i < n then f i else 0) = ∑ i ∈ range n, f i := by
  rw [← sum_filter]; congr 1; ext; simp; omega
lemma resid (F : Facts) {f φ t ζ} (s : Sm ax f) (L : Lap φ t) (z : Ni ζ) (i : Integrable fun x => (scr x - Vn x + (k1+dl+6*cW)) * f x^2) :
    2 * (k1 * ip φ f - ip ζ f) - ∑ j ∈ range dK, Kw j * (ip (ell j) f - ip (ell j) φ)^2 - Af φ t φ t - 1/dl * (2 * Hf φ t ζ + ip ζ ζ + ∑ c ∈ range dch, wp (Wch c) φ φ)
    ≤ Tk f + ∫ x, (scr x - Vn x + (k1+dl+6*cW)) * f x^2 := by
  have d0 := F.sizes.2.2.1
  --> d0 : 0 < dl
  have χ := s.sub L.s
  --> χ : Sm ax fun x => f x - φ x
  have p := L.s.n
  --> p : Ni φ
  have A := stage1 F χ
  --> A : ∫ (x : E3), (Wp x - Hp x - k1) * (f x - φ x) ^ 2 ≤ (t1c * Tk fun x => f x - φ x) + ∑ j ∈ range dK, Kw j * (ip (ell j) fun x => f x - φ x) ^ 2
  have e j : ip (ell j) (fun x => f x - φ x) = ip (ell j) f - ip (ell j) φ := (((elln j).p s.n).sub ((elln j).p p)).eq (fun _ => by ring) rfl
  simp only [e] at A
  --> A : … ≤ (t1c * Tk fun x => f x - φ x) + ∑ x ∈ range dK, Kw x * (ip (ell x) f - ip (ell x) φ) ^ 2
  have T : Tk (fun x => f x - φ x) = Tk f - 2 * ip t f + Tk φ := by
    have e k : ∫ x, Dv (ax k) (fun x => f x - φ x) x^2 = _ := (((s.p k).sq.h.sub (((L.s.p k).p (s.p k)).cm 2)).add (L.s.p k).sq.h).eq (fun x => by rw [Dv_sub s.d L.s.d]; ring) rfl
    --> e : ∀ (k : Fin 3), ∫ (x : E3), Dv (ax k) (fun x => f x - φ x) x ^ 2 = (∫ (x : E3), Dv (ax k) f x ^ 2) - 2 * ip (Dv (ax k) φ) (Dv (ax k) f) + ∫ (x : E3), Dv (ax k) φ x ^ 2
    simp only [Tk, e, sum_add_distrib, sum_sub_distrib, ← mul_sum, L.e f s]; /-> ⊢ ((∑ x, ∫ (x_1 : E3), Dv (ax x) f x_1 ^ 2) - 2 * (2 * ip t f) + ∑ x, ∫ (x_1 : E3), Dv (ax x) φ x_1 ^ 2) / 2 = (∑ x, ∫ (x_1 : E3), Dv (ax x) f x_1 ^ 2) / 2 - 2 * ip t f + (∑ x, ∫ (x_1 : E3), Dv (ax x) φ x_1 ^ 2) / 2 -/ ring
  have bV : Bd fun x => Wp x - Hp x - k1 := by convert (Wpn.bd.add ((Bd.const (-1)).mul Hp_bd)).add (Bd.const (-k1)) using 2; ring
  have w {W a b} (w : Ni W) (x : Ni a) (y : Ni b) : HI volume _ (wp W a b) := x.p (y.mul w)
  --> w : ∀ {W a b : E3 → ℝ}, Ni W → Ni a → Ni b → HI volume (fun x => a x * (b x * W x)) (wp W a b)
  have I1 := HI.sum (range 6) fun a _ => ((hi (hardy1 χ (NP a)).1).cm (He1 a + 4/3*He2 a)).add ((hi (hardy1 L.s (NP a)).1).cm (4*eps))
  --> I1 : HI volume (fun x => ∑ i ∈ range 6, ((He1 i + 4 / 3 * He2 i) * ((r2 x (NP i))⁻¹ * (f x - φ x) ^ 2) + 4 * eps * ((r2 x (NP i))⁻¹ * φ x ^ 2))) (∑ i ∈ range 6, (((He1 i + 4 / 3 * He2 i) * ∫ (x : E3), (r2 x (NP i))⁻¹ * (f x - φ x) ^ 2) + 4 * eps * ∫ (x : E3), (r2 x (NP i))⁻¹ * φ x ^ 2))
  have B := sum_le_sum fun a (h : a ∈ range 6) => add_le_add (mul_le_mul_of_nonneg_left (hardy1 χ (NP a)).2 (show 0 ≤ He1 a + 4/3*He2 a by obtain ⟨_, _, _⟩ := F.tailW a (mem_range.1 h); /-> left✝¹ : 0 < He1 a;  left✝ : 0 < He2 a;  right✝ : Zn a / Grid 800 36000 < fWt a (Grid 800 36000 ^ 2) + ∑ j ∈ range 5, fSt a j (Grid 800 36000 ^ 2) + cW -/ positivity))
    (mul_le_mul_of_nonneg_left (hardy1 L.s (NP a)).2 (show 0 ≤ 4*eps by linarith [eps0]))
  --> B : ∑ i ∈ range 6, (((He1 i + 4 / 3 * He2 i) * ∫ (x : E3), (r2 x (NP i))⁻¹ * (f x - φ x) ^ 2) + 4 * eps * ∫ (x : E3), (r2 x (NP i))⁻¹ * φ x ^ 2) ≤ ∑ i ∈ range 6, ((He1 i + 4 / 3 * He2 i) * (8 * Tk fun x => f x - φ x) + 4 * eps * (8 * Tk φ))
  conv_rhs at B => rw [sum_add_distrib, ← sum_mul, sum_const, card_range, nsmul_eq_mul]
  --> B : … ≤ (∑ i ∈ range 6, (He1 i + 4 / 3 * He2 i)) * (8 * Tk fun x => f x - φ x) + ↑6 * (4 * eps * (8 * Tk φ))
  have I2 := (((((((L.n.p L.n).sub ((w Wpn L.n p).cm 2)).add ((p.p p).cm eW)).add (((L.n.p z).sub (w Wpn p z)).cm 2)).add (z.p z)).add (HI.sum (range dch) fun c _ => w (Wchn c) p p)).cm (1/dl))
  --> I2 : HI volume (fun x => 1 / dl * (t x * t x - 2 * (t x * (φ x * Wp x)) + eW * (φ x * φ x) + 2 * (t x * ζ x - φ x * (ζ x * Wp x)) + ζ x * ζ x + ∑ i ∈ range dch, φ x * (φ x * Wch i x))) (1 / dl * (ip t t - 2 * wp Wp t φ + eW * ip φ φ + 2 * (ip t ζ - wp Wp φ ζ) + ip ζ ζ + ∑ i ∈ range dch, wp (Wch i) φ φ))
  have C := (((((((p.p s.n).cm k1).sub (z.p s.n)).sub (L.n.p s.n)).cm 2).add (w Wpn p p)).sub ((p.p p).cm k1)).ae (((((hi i).add (bV.ni χ.n.sq).h).add I1).add I2).add ((w Dpn p p).cm 4)) (by
    filter_upwards [ae_all_iff.2 fun a => ae_r2 (NP a)] with x h
    --> x : E3;  h : ∀ (i : ℕ), 0 < r2 x (NP i)  ⊢ (long)
    have X := sum_le_sum fun a (m : a ∈ range 6) => show (Zn a * (√(r2 x (NP a)))⁻¹ - (gs dW (WAc a) We (r2 x (NP a)) + ∑ j ∈ range 5, gs dw (Scc a j) (Scb a j) (r2 x (NP a)) + cW)) * f x^2 + He1 a/(r2 x (NP a)+tiny) * (f x-φ x)^2 - gs dP (DAc a) We (r2 x (NP a)) * (4*φ x^2)
        ≤ (He1 a + 4/3*He2 a) * ((r2 x (NP a))⁻¹ * (f x-φ x)^2) + 4*eps * ((r2 x (NP a))⁻¹ * φ x^2) by
      obtain ⟨r, q⟩ := radW F (mem_range.1 m) (Real.sqrt_pos.2 (h a))
      --> r : Zn a / √(r2 x (NP a)) - He2 a / √(r2 x (NP a)) ^ 2 ≤ gs dW (WAc a) We (√(r2 x (NP a)) ^ 2) + ∑ j ∈ range 5, gs dw (Scc a j) (Scb a j) (√(r2 x (NP a)) ^ 2) + cW
      --> q : Zn a / √(r2 x (NP a)) - eps / √(r2 x (NP a)) ^ 2 ≤ gs dW (WAc a) We (√(r2 x (NP a)) ^ 2) + ∑ j ∈ range 5, gs dw (Scc a j) (Scb a j) (√(r2 x (NP a)) ^ 2) + cW + gs dP (DAc a) We (√(r2 x (NP a)) ^ 2)
      rw [Real.sq_sqrt (h a).le] at r q
      --> r : Zn a / √(r2 x (NP a)) - He2 a / r2 x (NP a) ≤ gs dW (WAc a) We (r2 x (NP a)) + ∑ j ∈ range 5, gs dw (Scc a j) (Scb a j) (r2 x (NP a)) + cW
      --> q : Zn a / √(r2 x (NP a)) - eps / r2 x (NP a) ≤ gs dW (WAc a) We (r2 x (NP a)) + ∑ j ∈ range 5, gs dw (Scc a j) (Scb a j) (r2 x (NP a)) + cW + gs dP (DAc a) We (r2 x (NP a))
      obtain ⟨_, _, -⟩ := F.tailW a (mem_range.1 m)
      --> left✝¹ : 0 < He1 a;  left✝ : 0 < He2 a
      have h := h a; have := tiny0; have := eps0; have := Dpos a (r2 x (NP a))
      --> h : 0 < r2 x (NP a);  this✝¹ : 0 < tiny;  this✝ : 0 < eps;  this : 0 ≤ gs dP (DAc a) We (r2 x (NP a))
      have K {d u v : ℝ} (a : d ≤ u) (b : d ≤ v) (u0 : 0 ≤ u) (v0 : 0 ≤ v) : d * f x^2 ≤ 4*u*φ x^2 + 4/3*v*(f x-φ x)^2 := by
        linarith only [mul_le_mul_of_nonneg_right (le_max_left d 0) (sq_nonneg (f x)), mul_le_mul_of_nonneg_right (max_le a u0) (sq_nonneg (φ x)), mul_le_mul_of_nonneg_right (max_le b v0) (sq_nonneg (f x-φ x)), mul_nonneg (le_max_right d 0) (sq_nonneg (f x-4*φ x))]
      have k := K (u := gs dP (DAc a) We (r2 x (NP a)) + eps/r2 x (NP a)) (by linarith only [q]) (sub_le_comm.1 r) (by positivity) (by positivity)
      --> k : (Zn a / √(r2 x (NP a)) - (gs dW (WAc a) We (r2 x (NP a)) + ∑ j ∈ range 5, gs dw (Scc a j) (Scb a j) (r2 x (NP a)) + cW)) * f x ^ 2 ≤ 4 * (gs dP (DAc a) We (r2 x (NP a)) + eps / r2 x (NP a)) * φ x ^ 2 + 4 / 3 * (He2 a / r2 x (NP a)) * (f x - φ x) ^ 2
      have l : He1 a/(r2 x (NP a)+tiny) * (f x-φ x)^2 ≤ He1 a/r2 x (NP a) * (f x-φ x)^2 := by gcongr; /-> ⊢ r2 x (NP a) ≤ r2 x (NP a) + tiny -/ linarith
      linear_combination k + l
    --> X : ∑ i ∈ range 6, ((Zn i * (√(r2 x (NP i)))⁻¹ - (gs dW (WAc i) We (r2 x (NP i)) + ∑ j ∈ range 5, gs dw (Scc i j) (Scb i j) (r2 x (NP i)) + cW)) * f x ^ 2 + He1 i / (r2 x (NP i) + tiny) * (f x - φ x) ^ 2 - gs dP (DAc i) We (r2 x (NP i)) * (4 * φ x ^ 2)) ≤ ∑ i ∈ range 6, ((He1 i + 4 / 3 * He2 i) * ((r2 x (NP i))⁻¹ * (f x - φ x) ^ 2) + 4 * eps * ((r2 x (NP i))⁻¹ * φ x ^ 2))
    --> ⊢ (long)
    conv_lhs at X => simp only [sum_add_distrib, sum_sub_distrib, ← sum_mul, sum_const, card_range, nsmul_eq_mul]; rw [← Wp_eq, ← Dp_eq, ← Hp, ← Vn, ← scr]
    --> X : (Vn x - (Wp x + scr x + ↑6 * cW)) * f x ^ 2 + Hp x * (f x - φ x) ^ 2 - Dp x * (4 * φ x ^ 2) ≤ …
    --> ⊢ (long)
    push_cast at X
    --> X : (Vn x - (Wp x + scr x + 6 * cW)) * f x ^ 2 + Hp x * (f x - φ x) ^ 2 - Dp x * (4 * φ x ^ 2) ≤ …
    --> ⊢ (long)
    simp only [← mul_sum]
    linear_combination X + two_mul_le_add_mul_sq (a := f x) (b := -(t x - Wp x*φ x + ζ x)) d0 + mul_le_mul_of_nonneg_left (Wsq F x) (show 0 ≤ 1/dl*φ x^2 by positivity))
  rw [L.tk] at B T; push_cast at B; unfold t1c at A; unfold Af Hf; /-> A : … ≤ ((1 - 8 * ∑ a ∈ range 6, (He1 a + 4 / 3 * He2 a)) * Tk fun x => f x - φ x) + …;  T : (Tk fun x => f x - φ x) = Tk f - 2 * ip t f + ip t φ;  B : … ≤ … + 6 * (4 * eps * (8 * ip t φ))  ⊢ … - (ip t φ - wp Wp φ φ + k1 * ip φ φ + 4 * wp Dp φ φ + 192 * eps * ip t φ + 1 / dl * (ip t t - 2 * wp Wp t φ + eW * ip φ φ)) - 1 / dl * (2 * (ip t ζ - wp Wp φ ζ) + ip ζ ζ + ∑ c ∈ range dch, wp (Wch c) φ φ) ≤ … -/ linear_combination A + B + C + T
lemma stage2 (F : Facts) {f} (s : Sm ax f) (i : Integrable fun x => (scr x - Vn x + (k1+dl+6*cW)) * f x^2) :
    bf dM hP (fun p => ip (po p) f) (fun p => ip (po p) f) ≤ Tk f + ∫ x, (scr x - Vn x + (k1+dl+6*cW)) * f x^2 := by
  let V (C : ℕ → ℕ → ℝ) m := lc dN (C m) Φ
  have Vn C m : Ni (V C m) := Ni.lc Φn _ _
  have tn i := (GA i).tn
  --> tn : ∀ (i : ℕ), Ni (GA i).t
  let y m := ip (V Fc m) f
  have L m : Lap (V Xc m) _ := Lap.lc (fun i => (GA i).lap) dN (Xc m)
  --> L : ∀ (m : ℕ), Lap (V Xc m) (lc dN (Xc m) fun i => (GA i).t)
  have Ln m := (L m).n
  --> Ln : ∀ (m : ℕ), Ni (lc dN (Xc m) fun i => (GA i).t)
  refine le_trans ?_ (resid F s (Lap.lc L nm y) (Ni.lc (Vn Zc) nm y) i)
  have P : 0 ≤ bf nm _ y y := F.st2 y
  --> P : 0 ≤ bf nm (fun m n => Q2 m n - if m < dM ∧ n < dM then hP m n else 0) y y  ⊢ (long)
  simp only [Q2, bf_sub, bf_add, bf_cm, bf_sum, bf_r1] at P
  --> P : 0 ≤ 2 * bf nm Bm y y - ∑ x ∈ range dK, Kw x * (∑ i ∈ range nm, Res x i * y i) ^ 2 - bf nm XAX y y - 1 / dl * (2 * bf nm XHZ y y + bf nm ZSZ y y + ∑ x ∈ range dch, (bf nm (Gc x) y y + ↑nm * bf nm (fun i j => Tw x i ^ 2 * Dl i j) y y)) - bf nm (fun i j => if i < dM ∧ j < dM then hP i j else 0) y y
  --> ⊢ (long)
  have e0 : bf nm (fun m n => if m < dM ∧ n < dM then hP m n else 0) y y = bf dM hP (fun p => ip (po p) f) (fun p => ip (po p) f) := by
    have e p (h : p < dM) : V Fc p = po p := by ext x; /-> x : E3  ⊢ V Fc p x = po p x -/ simp only [V, lc, po, Fc, if_pos h, ite_mul, zero_mul, sum_cut F.sizes.1]
    simp only [bf, ite_and, mul_ite, ite_mul, mul_zero, zero_mul, sum_ite_irrel, sum_const_zero, sum_cut (show dM ≤ nm from Nat.le_add_right _ _)]
    --> ⊢ ∑ i ∈ range dM, ∑ i_1 ∈ range dM, y i * hP i i_1 * y i_1 = ∑ x ∈ range dM, ∑ x_1 ∈ range dM, ip (po x) f * hP x x_1 * ip (po x_1) f
    exact S2_cg fun p a q b => by simp only [y, e p a, e q b]
  have e1 : k1 * ip (lc nm y (V Xc)) f - ip (lc nm y (V Zc)) f = bf nm Bm y y := by
    rw [ip_lc (Vn _) s.n, ip_lc (Vn _) s.n, bf_sand, mul_sum, ← sum_sub_distrib]; refine sum_congr rfl fun m _ => ?_
    --> m : ℕ;  x✝ : m ∈ range nm
    --> ⊢ k1 * (y m * ip (V Xc m) f) - y m * ip (V Zc m) f = y m * ∑ j ∈ range nm, Bm m j * y j
    rw [show ∑ j ∈ range nm, Bm m j * y j = _ from (ip_lc (Vn Fc) s.n nm (Bm m)).symm]
    --> ⊢ k1 * (y m * ip (V Xc m) f) - y m * ip (V Zc m) f = y m * ip (lc nm (Bm m) (V Fc)) f
    simp only [V, lc_lc, ip_lc Φn s.n, Zc, sub_mul, sum_sub_distrib, mul_assoc, ← mul_sum]; /-> ⊢ k1 * (y m * ∑ i ∈ range dN, Xc m i * ip (Φ i) f) - y m * (k1 * ∑ i ∈ range dN, Xc m i * ip (Φ i) f - ∑ x ∈ range dN, (∑ n ∈ range nm, Bm m n * Fc n x) * ip (Φ x) f) = y m * ∑ i ∈ range dN, (∑ p ∈ range nm, Bm m p * Fc p i) * ip (Φ i) f -/ ring
  have e2 j (h : j ∈ range dK) : ip (ell j) f - ip (ell j) (lc nm y (V Xc)) = ∑ m ∈ range nm, Res j m * y m := by
    have e : ell j = V Fc (dM+j) := by ext x; /-> x : E3  ⊢ ell j x = V Fc (dM + j) x -/ simp only [V, lc, ell, Fc, if_neg (show ¬ dM+j < dM by omega), Nat.add_sub_cancel_left, ite_mul, zero_mul, sum_cut F.sizes.2.1]
    simp only [e, Res, sub_mul, sum_sub_distrib]; congr 1
    --> ⊢ ip (V Fc (dM + j)) f = ∑ x ∈ range nm, Dl (dM + j) x * y x
    · simp [Dl, nm, mem_range.1 h, y]
    --> ⊢ ip (V Fc (dM + j)) (lc nm y (V Xc)) = ∑ x ∈ range nm, FSX (dM + j) x * y x
    · rw [ip_comm, ip_lc (Vn _) (Vn _ _)]; refine sum_congr rfl fun m _ => ?_
      --> m : ℕ;  x✝ : m ∈ range nm  ⊢ y m * ip (V Xc m) (V Fc (dM + j)) = FSX (dM + j) m * y m
      rw [mul_comm, ip_comm]; simp only [V, ip_ll Φn Φn, MS_eq, bf_sand]; /-> ⊢ (∑ i ∈ range dN, Fc (dM + j) i * ∑ j ∈ range dN, MS i j * Xc m j) * y m = FSX (dM + j) m * y m -/ rfl
  rw [e1, sum_congr rfl fun j h => by rw [e2 j h], Af_ll (Vn _) Ln, Hf_ll (Vn _) Ln (Vn _), ip_ll (Vn _) (Vn _)]
  --> ⊢ … ≤ 2 * bf nm Bm y y - ∑ j ∈ range dK, Kw j * (∑ m ∈ range nm, Res j m * y m) ^ 2 - bf nm (fun i j => Af (V Xc i) (lc dN (Xc i) fun i => (GA i).t) (V Xc j) (lc dN (Xc j) fun i => (GA i).t)) y y - 1 / dl * (2 * bf nm (fun i j => Hf (V Xc i) (lc dN (Xc i) fun i => (GA i).t) (V Zc j)) y y + bf nm (fun i j => ip (V Zc i) (V Zc j)) y y + ∑ c ∈ range dch, wp (Wch c) (lc nm y (V Xc)) (lc nm y (V Xc)))
  have C := sum_le_sum fun c (h : c ∈ range dch) => (wp_ll (Wchn c) (Vn Xc) (Vn Xc) nm y y).trans_le (bf_errw (t := Tw c) (B := Gc c) (fun m a n b => chunk F (mem_range.1 h) a b) y)
  --> C : ∑ i ∈ range dch, wp (Wch i) (lc nm y (V Xc)) (lc nm y (V Xc)) ≤ ∑ i ∈ range dch, (bf nm (Gc i) y y + ↑nm * bf nm (fun i_1 j => Tw i i_1 ^ 2 * Dl i_1 j) y y)
  have a m n : bf dN MA (Xc m) (Xc n) = XAX m n := bf_sand ..
  have b m n : bf dN MH (Xc m) (Zc n) = XHZ m n := bf_sand ..
  have c m n : bf dN MS (Zc m) (Zc n) = ZSZ m n := bf_sand ..
  simp only [V, Af_ll Φn tn, Hf_ll Φn tn Φn, ip_ll Φn Φn, MA_eq, MH_eq, MS_eq, a, b, c] at C ⊢
  --> C : ∑ x ∈ range dch, wp (Wch x) (lc nm y fun m => lc dN (Xc m) Φ) (lc nm y fun m => lc dN (Xc m) Φ) ≤ …
  --> ⊢ … ≤ … - bf nm (fun i j => XAX i j) y y - 1 / dl * (2 * bf nm (fun i j => XHZ i j) y y + bf nm (fun i j => ZSZ i j) y y + ∑ x ∈ range dch, wp (Wch x) (lc nm y fun m => lc dN (Xc m) Φ) (lc nm y fun m => lc dN (Xc m) Φ))
  linarith [mul_le_mul_of_nonneg_left C (one_div_pos.2 F.sizes.2.2.1).le]
lemma ons (x : Cf) : ∑ i, scr (x i) - half * Oconst - 14 * ∑ k ∈ range dw, wc k ≤ 1/2 * od fun i j => kr dw wc wb (x i, x j) := by
  have := sum_nonneg fun k (_ : k ∈ range dw) => mul_nonneg (show 0 ≤ Ol k from abs_nonneg _) (onsager (range 6 ×ˢ range 5) (fun p => Om p.1 p.2 k) (fun p => Ox p.1 p.2 k) (fun p => NP p.1) (Oa0 k) (fun _ => Ox0 ..) x)
  simp only [sum_product, mul_add, mul_sub, sum_add_distrib, sum_sub_distrib, mul_left_comm (Ol _) 2, ← Dn_eq, show oc = Oc from rfl, show oe = Oe from rfl] at this
  rw [← mul_sum] at this
  have a : ∑ i, ∑ j, kr dw wc wb (x i, x j) = ∑ k ∈ range dw, Ol k * ∑ i, ∑ j, Oc (Oa k) (Oa k) * Real.exp (-Oe (Oa k) (Oa k) * r2 (x i) (x j)) := by
    simp only [kr, gs, wc, wb, mul_sum, mul_assoc, sum_comm (s := range dw)]
  have b : ∑ i, scr (x i) = ∑ k ∈ range dw, Ol k * ∑ i, ∑ a ∈ range 6, ∑ j ∈ range 5, Om a j k * (Oc (Oa k) (Ox a j k) * Real.exp (-Oe (Oa k) (Ox a j k) * r2 (x i) (NP a))) := by
    simp only [scr, gs, Scc, Scb, mul_sum, mul_assoc, sum_comm (s := range dw)]
  have c : ∑ i, kr dw wc wb (x i, x i) = 28 * ∑ k ∈ range dw, wc k := by simp [kr, gs, r2]
  rw [od_eq, Oconst, half]; /-> ⊢ ∑ i, scr (x i) - 1 / 2 * ∑ k ∈ range dw, Ol k * ∑ a ∈ range 6, ∑ i ∈ range 5, ∑ b ∈ range 6, ∑ j ∈ range 5, Om a i k * Om b j k * (Oc (Ox a i k) (Ox b j k) * Real.exp (-Oe (Ox a i k) (Ox b j k) * Dn a b)) - 14 * ∑ k ∈ range dw, wc k ≤ 1 / 2 * (∑ i, ∑ j, kr dw wc wb (x i, x j) - ∑ i, kr dw wc wb (x i, x i)) -/ linarith
lemma lower (F : Facts) (f) (cd : ContDiff ℝ (⊤ : ℕ∞) f) (cs : HasCompactSupport f) (an : Anti f) (n : ∫ x, f x^2 = 1) :
    Enuc - half*Oconst - 14 * ∑ k ∈ range dw, wc k - 378*c0 - 28*(k1+dl+6*cW) - half*(Zw0*Zw0*ZZ 0 (tix 0 0)) - 2 * S2 dM (fun j p => Nv j p * Nv j p) ≤ En f := by
  have s := Sm.cs av cd cs
  --> s : Sm av f
  have d := Dom.cs cd.continuous cs
  --> d : Dom f
  have N : HI volume _ _ := ⟨s.n.sq.i, n⟩
  --> N : HI volume (fun x => f x ^ 2) 1
  have S i := ((scrn.bd.comp (continuous_apply (A := fun _ : Fin 28 => E3) i)).ni s.n.sq).h
  --> S : ∀ (i : Fin 28), HI volume (fun x => scr (x i) * f x ^ 2) (∫ (x : Fin 28 → E3), scr (x i) * f x ^ 2)
  have W i j := (((kr_bd dw wc wb0).comp (u := fun x : Cf => (x i, x j)) (by fun_prop)).ni s.n.sq).h
  --> W : ∀ (i j : Fin 28), HI volume (fun x => kr dw wc wb (x i, x j) * f x ^ 2) (∫ (x : Cf), kr dw wc wb (x i, x j) * f x ^ 2)
  have A i : S2 dM (fun p q => hP p q * ip f ((PO F).e i p q f)) ≤ Ki f i + ((∫ x : Cf, scr (x i) * f x^2) - Ven f i + (k1+dl+6*cW)) := by
    have I := (((HI.sum univ fun k _ => (s.p (i,k)).sq.h).cm (1/2)).add (((S i).sub (hen s i)).add (N.cm (k1+dl+6*cW))))
    --> I : HI volume (fun x => 1 / 2 * ∑ i_1, Dv (av (i, i_1)) f x ^ 2 + (scr (x i) * f x ^ 2 - Vn (x i) * f x ^ 2 + (k1 + dl + 6 * cW) * f x ^ 2)) ((1 / 2 * ∑ i_1, ∫ (x : Cf), Dv (av (i, i_1)) f x ^ 2) + ((∫ (x : Fin 28 → E3), scr (x i) * f x ^ 2) - Ven f i + (k1 + dl + 6 * cW) * 1))
    refine ((PO F).one d i hP I.i fun x j => ?_).trans_eq (by rw [I.e, Ki]; /-> ⊢ (1 / 2 * ∑ i_1, ∫ (x : Cf), Dv (av (i, i_1)) f x ^ 2) + ((∫ (x : Fin 28 → E3), scr (x i) * f x ^ 2) - Ven f i + (k1 + dl + 6 * cW) * 1) = (∑ k, ∫ (x : Cf), Dv (av (i, k)) f x ^ 2) / 2 + … -/ ring)
    --> x : Fin 28 → E3
    --> j : Integrable (fun y => 1 / 2 * ∑ i_1, Dv (av (i, i_1)) f (update x i y) ^ 2 + (scr (update x i y i) * f (update x i y) ^ 2 - Vn (update x i y i) * f (update x i y) ^ 2 + (k1 + dl + 6 * cW) * f (update x i y) ^ 2)) volume
    --> ⊢ have z := fun p => ip ((PO F).o p) fun y => f (update x i y); bf (PO F).M hP z z ≤ ∫ (y : E3), 1 / 2 * ∑ i_1, Dv (av (i, i_1)) f (update x i y) ^ 2 + (scr (update x i y i) * f (update x i y) ^ 2 - Vn (update x i y i) * f (update x i y) ^ 2 + (k1 + dl + 6 * cW) * f (update x i y) ^ 2)
    have u : Sm ax fun y => f (update x i y) := Sm.cs ax (cd.comp (contDiff_update _ x i)) (cs.comp_isClosedEmbedding (isClosedEmbedding_update x i))
    simp only [av, ← Dv_upd s.d, update_self] at j ⊢
    --> j : Integrable (fun y => 1 / 2 * ∑ x_1, Dv (ax x_1) (fun y => f (update x i y)) y ^ 2 + (scr y * f (update x i y) ^ 2 - Vn y * f (update x i y) ^ 2 + …)) volume
    --> ⊢ (bf (PO F).M hP (fun p => …) fun p => ip ((PO F).o p) fun y => f (update x i y)) ≤ ∫ (y : E3), 1 / 2 * ∑ x_1, Dv (ax x_1) (fun y => f (update x i y)) y ^ 2 + (scr y * f (update x i y) ^ 2 - Vn y * f (update x i y) ^ 2 + …)
    have J := ((hi j).sub ((HI.sum univ fun k _ => (u.p k).sq.h).cm (1/2))).cg (g := fun y => (scr y - Vn y + (k1+dl+6*cW)) * f (update x i y)^2) (fun _ => by ring) rfl
    --> J : HI volume (fun y => (scr y - Vn y + (k1 + dl + 6 * cW)) * f (update x i y) ^ 2) (∫ (x_1 : E3), 1 / 2 * ∑ x_2, Dv (ax x_2) (fun y => f (update x i y)) x_1 ^ 2 + (scr x_1 * f (update x i x_1) ^ 2 - Vn x_1 * f (update x i x_1) ^ 2 + (k1 + dl + 6 * cW) * f (update x i x_1) ^ 2) ∂volume - 1 / 2 * ∑ i_1, ∫ (x_1 : E3), Dv (ax i_1) (fun y => f (update x i y)) x_1 ^ 2)
    exact (stage2 F u J.i).trans_eq (by rw [J.e, Tk]; /-> ⊢ (∑ k, ∫ (x_1 : E3), Dv (ax k) (fun y => f (update x i y)) x_1 ^ 2) / 2 + (∫ (x_1 : E3), 1 / 2 * ∑ x_2, Dv (ax x_2) (fun y => f (update x i y)) x_1 ^ 2 + (scr x_1 * f (update x i x_1) ^ 2 - Vn x_1 * f (update x i x_1) ^ 2 + (k1 + dl + 6 * cW) * f (update x i x_1) ^ 2) ∂volume - 1 / 2 * ∑ i_1, ∫ (x_1 : E3), Dv (ax i_1) (fun y => f (update x i y)) x_1 ^ 2) = … -/ ring)
  have B i j (e : i ≠ j) : S4 dM (fun p q r s => K5 p q r s * ip f ((PO F).e i p r ((PO F).e j q s f))) ≤ Vee f i j - (∫ x : Cf, kr dw wc wb (x i, x j) * f x^2) + c0 * 1 := by
    have I := (((hee s e).sub (W i j)).add (N.cm c0)).cg (g := fun x => vs (x i, x j) * f x^2) (fun _ => by unfold vs; ring) rfl
    --> I : HI volume (fun x => vs (x i, x j) * f x ^ 2) ((Vee f i j - ∫ (x : Cf), kr dw wc wb (x i, x j) * f x ^ 2) + c0 * 1)
    exact ((PO F).two d e K5 I.i (bazley F)).trans_eq I.e
  have A := sum_le_sum fun i (_ : i ∈ univ) => A i
  --> A : (∑ i, S2 dM …) ≤ ∑ i, (Ki f i + …)
  have B := od_le B
  --> B : (od fun i j => S4 dM …) ≤ od fun i j => …
  have C := ((HI.sm univ S).sub (N.cm (half*Oconst + 14 * ∑ k ∈ range dw, wc k))).le ((HI.od fun i j _ => W i j).cm (1/2)) fun x => by
    --> x : Fin 28 → E3
    --> ⊢ (∑ i, scr (x i)) * f x ^ 2 - (half * Oconst + 14 * ∑ k ∈ range dw, wc k) * f x ^ 2 ≤ 1 / 2 * ((od fun i j => kr dw wc wb (x i, x j)) * f x ^ 2)
    linarith only [mul_le_mul_of_nonneg_right (ons x) (sq_nonneg (f x))]
  --> C : (∑ i, ∫ (x : Fin 28 → E3), scr (x i) * f x ^ 2) - (half * Oconst + 14 * ∑ k ∈ range dw, wc k) * 1 ≤ 1 / 2 * od fun i j => ∫ (x : Cf), kr dw wc wb (x i, x j) * f x ^ 2
  have D := sdp F d an (by simpa only [ip, pow_two] using n)
  --> D : 0 ≤ ((S2 dM fun p q => hP p q * (PO F).g1 f p q) + 1 / 2 * S4 dM fun p q r s => K5 p q r s * (PO F).g2 f p q r s) + half * (Zw0 * Zw0 * ZZ 0 (tix 0 0)) + 2 * S2 dM fun j p => Nv j p * Nv j p
  simp only [S4, S2, od_sum, od_cm] at B
  --> B : (∑ x ∈ range dM, ∑ x_1 ∈ range dM, ∑ x_2 ∈ range dM, ∑ x_3 ∈ range dM, K5 x x_1 x_2 x_3 * od fun i j => ip f ((PO F).e i x x_2 ((PO F).e j x_1 x_3 f))) ≤ …
  conv_rhs at B => rw [od]; simp only [sum_add_distrib, sum_sub_distrib, sum_const, card_erase_of_mem (mem_univ _), card_univ, Fintype.card_fin, nsmul_eq_mul]; rw [← od, ← od]
  --> B : … ≤ (od (Vee f) - od fun x x_1 => ∫ (x_2 : Cf), kr dw wc wb (x_2 x, x_2 x_1) * f x_2 ^ 2) + ↑28 * (↑(28 - 1) * (c0 * 1))
  simp only [S2, sum_comm (s := (univ : Finset (Fin 28))), ← mul_sum, sum_add_distrib, sum_sub_distrib, sum_const, card_univ, Fintype.card_fin, nsmul_eq_mul] at A
  --> A : ∑ x ∈ range dM, ∑ x_1 ∈ range dM, hP x x_1 * ∑ i, ip f ((PO F).e i x x_1 f) ≤ ∑ x, Ki f x + ((∑ x, ∫ (x_1 : Cf), scr (x_1 x) * f x_1 ^ 2) - ∑ x, Ven f x + (↑28 * k1 + ↑28 * dl + 6 * (↑28 * cW)))
  simp only [S4, S2, Orb.g1, Orb.g2] at D
  --> D : 0 ≤ (∑ p ∈ range dM, ∑ q ∈ range dM, hP p q * ∑ i, ip f ((PO F).e i p q f) + 1 / 2 * ∑ p ∈ range dM, ∑ q ∈ range dM, ∑ p_1 ∈ range dM, ∑ q_1 ∈ range dM, K5 p q p_1 q_1 * od fun i j => ip f ((PO F).e i p p_1 ((PO F).e j q q_1 f))) + half * (Zw0 * Zw0 * ZZ 0 (tix 0 0)) + 2 * ∑ x ∈ range dM, ∑ x_1 ∈ range dM, Nv x x_1 * Nv x x_1
  push_cast at A B
  --> B : … ≤ … + 28 * (27 * (c0 * 1));  A : … ≤ ∑ x, Ki f x + (… + (28 * k1 + 28 * dl + 6 * (28 * cW)))
  rw [En, KE_eq, S2, n]; /-> ⊢ … - 2 * ∑ p ∈ range dM, ∑ q ∈ range dM, Nv p q * Nv p q ≤ ∑ i, Ki f i + (1 / 2 * od (Vee f) - ∑ i, Ven f i + Enuc * 1) -/ linear_combination A + 1/2*B + C + D
end Glue4

theorem main : Facts → Claim (-362.6822) ∧ ¬Claim (-352.492) := by
  intro F
  --> F : Facts
  obtain ⟨a, b⟩ := top (lo := -362.6822) (by norm_num) fun f c s a n => F.lower.le.trans (lower F f c s a n)
  --> a : -362.6822 ≤ quantity
  --> b : ∀ (f : Cf → ℝ), ContDiff ℝ (↑⊤) f → HasCompactSupport f → Anti f → quantity * ∫ (x : Cf), f x ^ 2 ≤ En f
  exact ⟨a, not_le.2 ((upper F b).trans_lt F.upper)⟩
```
